# Energy of the peptide EM (C₁₀H₁₈N₂O₅S): bounds proved in Lean

## Problem

I want rigorous lower and upper bounds on the ground-state energy of the peptide EM (C₁₀H₁₈N₂O₅S), in hartree. It has 148 electrons, whose total spin is free. The Hamiltonian is the nonrelativistic Coulomb one, with fixed point nuclei, and the energy includes their repulsion. The Lean file below gives their positions in bohr.

## Result

The exact value is between -1465.7356 and -1267.895. The bounds differ by 13% of the size of the lower one.

## The claim in Lean 4

```lean
import Mathlib

open MeasureTheory

abbrev Space := EuclideanSpace ℝ (Fin 3)

/-- `N` quantum particles: their masses, their potential energy, and a condition on their wave function. -/
structure Particles (N : ℕ) where
  mass : Fin N → ℝ
  potential : (Fin N → Space) → ℝ
  Allowed : ((Fin N → Space) → ℝ) → Prop

def Particles.IsState {N : ℕ} (S : Particles N) (ψ : (Fin N → Space) → ℝ) : Prop :=
  ContDiff ℝ (⊤ : ℕ∞) ψ ∧ HasCompactSupport ψ ∧ S.Allowed ψ ∧ ∫ x, ψ x ^ 2 = 1

noncomputable def kinetic {N : ℕ} (mass : Fin N → ℝ) (ψ : (Fin N → Space) → ℝ)
    (x : Fin N → Space) : ℝ :=
  ∑ i, ∑ k, fderiv ℝ ψ x (Pi.single i (EuclideanSpace.single k 1)) ^ 2 / (2 * mass i)

noncomputable def Particles.energy {N : ℕ} (S : Particles N) (ψ : (Fin N → Space) → ℝ) : ℝ :=
  ∫ x, (kinetic S.mass ψ x + S.potential x * ψ x ^ 2)

noncomputable def Particles.groundEnergy {N : ℕ} (S : Particles N) : ℝ :=
  sInf (S.energy '' {ψ | S.IsState ψ})

/-- The Pauli principle for electrons, of which the first `up` have spin up and the rest spin down. -/
def Pauli {N : ℕ} (up : ℕ) (ψ : (Fin N → Space) → ℝ) : Prop :=
  ∀ i j : Fin N, i ≠ j → (i.val < up ↔ j.val < up) → ∀ x, ψ (x ∘ Equiv.swap i j) = -ψ x

/-- The Coulomb energy of electrons at `x`, among nuclei given as (charge, position). -/
noncomputable def coulomb {N : ℕ} (nuclei : List (ℝ × Space)) (x : Fin N → Space) : ℝ :=
  ∑ i, ((∑ j ∈ Finset.Iio i, 1 / ‖x i - x j‖) - (nuclei.map fun n => n.1 / ‖x i - n.2‖).sum)

/-- The Coulomb repulsion of the nuclei, with each pair counted once. -/
noncomputable def nuclearRepulsion : List (ℝ × Space) → ℝ
  | [] => 0
  | n :: rest => (rest.map fun m => n.1 * m.1 / ‖n.2 - m.2‖).sum + nuclearRepulsion rest

/-- `N` electrons, `up` of them with spin up, among fixed nuclei. -/
noncomputable def molecule (N up : ℕ) (nuclei : List (ℝ × Space)) : Particles N where
  mass _ := 1
  potential x := coulomb nuclei x + nuclearRepulsion nuclei
  Allowed := Pauli up

/-- The same particles, with a further condition on their wave function. -/
def Particles.restrict {N : ℕ} (S : Particles N) (P : ((Fin N → Space) → ℝ) → Prop) : Particles N :=
  { S with Allowed := fun ψ => S.Allowed ψ ∧ P ψ }

/-- The same particles, with `V` added to their potential energy. -/
def Particles.perturb {N : ℕ} (S : Particles N) (V : (Fin N → Space) → ℝ) : Particles N :=
  { S with potential := fun x => S.potential x + V x }

/-- The energy levels, by the min-max principle. They are counted from 0, with multiplicity. -/
noncomputable def Particles.level {N : ℕ} (S : Particles N) (k : ℕ) : ℝ :=
  sInf {E | ∃ ψ : Fin (k + 1) → (Fin N → Space) → ℝ, ∀ c : Fin (k + 1) → ℝ, ∑ a, c a ^ 2 = 1 →
    S.IsState (∑ a, c a • ψ a) ∧ S.energy (∑ a, c a • ψ a) ≤ E}

noncomputable def mean {N : ℕ} (f ψ : (Fin N → Space) → ℝ) : ℝ :=
  ∫ x, f x * ψ x ^ 2

/-- The value of `A` in the ground state, or its least value if there are several: the lower limit of
`A ψ` as the energy of `ψ` tends to the lowest. -/
noncomputable def Particles.groundValue {N : ℕ} (S : Particles N) (A : ((Fin N → Space) → ℝ) → ℝ) : ℝ :=
  sSup {a | ∃ ε > 0, ∀ ψ, S.IsState ψ → S.energy ψ ≤ S.groundEnergy + ε → a ≤ A ψ}

noncomputable def nuclei : List (ℝ × Space) :=
  [(6, !₂[0.548, -5.216, -7.988]), (16, !₂[-0.782, -2.309, -9.232]), (6, !₂[0.664, -0.026, -7.098]),
   (6, !₂[-0.619, 0.008, -4.53]), (6, !₂[0.626, 1.894, -2.679]), (7, !₂[-0.213, 1.445, -0.119]),
   (6, !₂[0.674, -0.502, 1.28]), (8, !₂[2.147, -2.045, 0.432]), (6, !₂[-0.519, -0.69, 3.914]),
   (7, !₂[-3.015, -1.849, 3.734]), (6, !₂[1.157, -2.286, 5.646]), (6, !₂[0.017, -2.532, 8.28]),
   (6, !₂[0.054, -0.144, 9.829]), (8, !₂[-1.361, 0.302, 11.549]), (8, !₂[1.888, 1.474, 9.161]),
   (6, !₂[-0.06, 4.592, -3.348]), (8, !₂[-1.507, 5.86, -2.137]), (8, !₂[1.087, 5.41, -5.427]),
   (1, !₂[-0.145, -5.553, -6.086]), (1, !₂[-0.071, -6.72, -9.235]), (1, !₂[2.598, -5.089, -7.996]),
   (1, !₂[2.662, -0.497, -6.924]), (1, !₂[0.481, 1.789, -8.046]), (1, !₂[-0.453, -1.852, -3.653]),
   (1, !₂[-2.623, 0.456, -4.745]), (1, !₂[2.682, 1.644, -2.776]), (1, !₂[-1.394, 2.763, 0.603]),
   (1, !₂[-0.756, 1.206, 4.711]), (1, !₂[-2.87, -3.57, 2.9]), (1, !₂[-4.203, -0.77, 2.688]),
   (1, !₂[3.03, -1.438, 5.743]), (1, !₂[1.349, -4.162, 4.812]), (1, !₂[1.06, -3.946, 9.367]),
   (1, !₂[-1.942, -3.156, 8.138]), (1, !₂[1.857, 2.935, 10.268]), (1, !₂[0.572, 7.128, -5.822])]

noncomputable def quantity : ℝ :=
  (molecule 148 74 nuclei).groundEnergy

def Claim (bound : ℝ) : Prop :=
  bound ≤ quantity
```

## Numerical facts

These assertions were checked in ball arithmetic. The proof assumes them, as the proposition `Facts` about exact real numbers, with their definitions in the namespace `Numerics`. A body of `...` stands for an array in the certificate.

```python
bits = 128
def Z(a: Nat) -> Nat: ...
def X(a: Nat, k: Nat) -> Nat: ...
def wm(k: Nat, a: Nat, j: Nat) -> Nat: ...
def cap(k: Nat) -> Nat: ...
def rt(k: Nat) -> Nat: ...
def nr() -> Nat: ...
def rr(i: Nat) -> Real: ...
def bn(i: Nat) -> Nat: ...
def cc(a: Nat, k: Nat) -> Real: ...
def tt(a: Nat, k: Nat) -> Real: ...
def ss(a: Nat, j: Nat) -> Real: ...
def s0() -> Real: ...
def rc(a: Nat) -> Nat: ...
def ff(a: Nat, l: Nat, k: Nat, i: Nat) -> Real: ...
def M0(a: Nat, l: Nat, i: Nat, j: Nat, k: Nat) -> Real: ...
def MM(a: Nat, l: Nat, j: Nat, k: Nat, i: Nat) -> Real:
    return M0(a,l,i,j,k)
def pos(a: Nat, k: Nat) -> Real:
    return (real(X(a,k)) - 16384) / 1000
def dd(a: Nat, b: Nat) -> Real:
    return sum((pos(a,k)-pos(b,k))*(pos(a,k)-pos(b,k)) for k in range(3))
c0 = 2 / sqrt(pi)
def ph(t: Real, d: Real) -> Real:
    return c0 / sqrt(t) * boys(0, d/t)
def gap(c: Nat, x: Nat, h: Nat) -> Nat:
    return (x-c) + (c-(x+h))
def box(a: Nat, x: Nat, y: Nat, z: Nat, h: Nat) -> Nat:
    u = gap(X(a,0),x,h)
    v = gap(X(a,1),y,h)
    w = gap(X(a,2),z,h)
    return min((u*u+v*v+w*w)//256, 150000)
def tree(d: Nat, k: Nat, x: Nat, y: Nat, z: Nat) -> Nat:
    return 0 if sum(wm(k,a,rt(box(a,x,y,z,2**d))) for a in range(36)) <= cap(k) else (1 if d == 0 else sum(tree(d-1,k,x+i*2**(d-1),y+j*2**(d-1),z+l*2**(d-1)) for i in range(2) for j in range(2) for l in range(2)))
assert all(rt(k) <= 768 and rt(k)*rt(k)*1000000 <= k*256*16384 for k in range(150001))
assert all(wm(k,a,j+1) <= wm(k,a,j) for k in range(2) for a in range(36) for j in range(768))
assert all(tree(15,k,0,0,0) == 0 for k in range(2))
def ww(k: Nat, a: Nat, j: Nat) -> Real:
    return wm(k,a,j) / 100000000
def off(a: Nat, j: Nat) -> Real:
    return ww(1,a,j) - ph(2*ss(a,j),0)/2 + ph(2*s0(),0)/2
def ze(a: Nat, j: Nat, r: Real) -> Real:
    return sum(cc(a,k)*(r*ph(ss(a,j)+tt(a,k),r*r)) for k in range(10)) - Z(a)
@table(36,nr())
def qq(a: Nat, i: Nat) -> Real:
    v = ze(a,bn(i),rr(i)) + min(rr(i)*off(a,bn(i)),rr(i+1)*off(a,bn(i)))
    return min(rr(i)*v,rr(i+1)*v)
def dl(i: Nat, j: Nat) -> Real:
    return 1 if i == j else 0
# coordinates: left value, three running integrals, mean, right value
def cell(a: Nat, l: Nat, i: Nat, u: Nat, v: Nat) -> Real:
    h = rr(i+1)-rr(i)
    q = qq(a,i) + real(l)*(real(l)+1)/2*ww(0,a,bn(i))
    p = ww(0,a,bn(i))*rr(i)**2/2 + min(q,0)*h**2
    return 2*p/h*((dl(u,0)-dl(u,4))*(dl(v,0)-dl(v,4))+(dl(u,5)-dl(u,4))*(dl(v,5)-dl(v,4))) + q*h*(dl(u,4)*dl(v,4))
def nx(a: Nat, l: Nat, i: Nat, j: Nat, u: Nat) -> Real:
    return dl(u,5) if j == 0 else dl(u,j) + ff(a,l,j-1,i)*(rr(i+1)-rr(i))*dl(u,4)
assert 0 < rr(0) and rr(0) <= 1/128 and rr(nr()) == 6 and 0 < s0() and cap(0) == 100000000
assert all(rr(i) < rr(i+1) and real(bn(i)) <= 128*rr(i) and 128*rr(i+1) <= real(bn(i))+1 and bn(i) <= 768 for i in range(nr()))
assert all(0 <= cc(a,k) and 0 < tt(a,k) for a in range(36) for k in range(10))
assert all(0 < ss(a,j) and ss(a,j) <= s0() and (j < rc(a) or ss(a,j) == s0()) for a in range(36) for j in range(769))
assert all(rc(a) <= 768 and (a == b or ((real(rc(a))+rc(b))/128)**2 <= dd(a,b)) for a in range(36) for b in range(36))
assert all(0 <= off(a,768) and 0 <= ze(a,768,6)+6*off(a,768) and rr(0)*abs(off(a,0)) <= 1 and 2*(real(Z(a))+1)*rr(0) <= ww(0,a,0) for a in range(36))
assert all((real(Z(a))+1)*rr(0)**2 <= MM(a,l,0,0,0) for a in range(36) for l in range(3))
assert all(MM(a,l,j,k,nr()) == (0 if j == 0 else dl(j,k)) for a in range(36) for l in range(3) for j in range(4) for k in range(4))
assert all(ff(a,2,k,i) == 0 for a in range(36) for k in range(3) for i in range(nr()))
assert all(0 <= ww(0,a,bn(i))*rr(i)**2/2 + min(qq(a,i) + real(l)*(real(l)+1)/2*ww(0,a,bn(i)),0)*(rr(i+1)-rr(i))**2 and psd(6, lambda u, v: cell(a,l,i,u,v) + sum(MM(a,l,j,k,i+1)*(nx(a,l,i,j,u)*nx(a,l,i,k,v)) - MM(a,l,j,k,i)*(dl(u,j)*dl(v,k)) for j in range(4) for k in range(4))) for a in range(36) for l in range(3) for i in range(nr()))
def cost(a: Nat, l: Nat, k: Nat) -> Real:
    return sum(ff(a,l,k,i)**2*(1/rr(i)-1/rr(i+1)) for i in range(nr()))
enuc = sum(real(Z(a))*Z(a+b+1)/sqrt(dd(a,a+b+1)) for a in range(36) for b in range(35-a))
hart = sum(cc(a,k)*cc(b,l)*ph(tt(a,k)+tt(b,l),dd(a,b)) for a in range(36) for k in range(10) for b in range(36) for l in range(10))
lower = enuc - hart/2 - 148*(cap(1)/100000000+ph(2*s0(),0)/2) - 2*sum(cost(a,0,k)+3*cost(a,1,k) for a in range(36) for k in range(3))
assert -1465.7356 <= show(lower)

def ng() -> Nat: ...
def gt(a: Nat) -> Real: ...
def gx(a: Nat, k: Nat) -> Real: ...
def C0(i: Nat, a: Nat) -> Real: ...
def db(a: Nat) -> Real: ...
def gd(a: Nat, b: Nat) -> Real:
    return sum((gx(a,k)-gx(b,k))*(gx(a,k)-gx(b,k)) for k in range(3))
@table(ng(),ng())
def ov(a: Nat, b: Nat) -> Real:
    return exp(-gd(a,b)/(gt(a)+gt(b)))/sqrt(pi*(gt(a)+gt(b)))**3
@table(ng(),ng())
def pt(a: Nat, b: Nat) -> Real:
    return gt(a)*gt(b)/(gt(a)+gt(b))
@table(ng(),ng(),3)
def px(a: Nat, b: Nat, k: Nat) -> Real:
    return (gt(b)*gx(a,k)+gt(a)*gx(b,k))/(gt(a)+gt(b))
@table(74,ng())
def SC(i: Nat, b: Nat) -> Real:
    return sum(C0(i,a)*ov(a,b) for a in range(ng()))
@table(74,ng())
def GS(i: Nat, a: Nat) -> Real:
    return C0(i,a) - sum((sum(SC(i,b)*GS(j,b) for b in range(ng()))/sum(SC(j,b)*GS(j,b) for b in range(ng()))*GS(j,a) if j < i else 0) for j in range(i))
@table(74)
def nm(i: Nat) -> Real:
    return sum(SC(i,b)*GS(i,b) for b in range(ng()))
@table(ng(),ng())
def PP(a: Nat, b: Nat) -> Real:
    return sum(GS(i,a)*GS(i,b)/nm(i) for i in range(74))
def sqr(x: Real) -> Real:
    return x*x
def kin(a: Nat, b: Nat, k: Nat) -> Real:
    return 4/(gt(a)*gt(b))*ov(a,b)*(pt(a,b)/2+(px(a,b,k)-gx(a,k))*(px(a,b,k)-gx(b,k)))
def att(a: Nat, b: Nat, c: Nat) -> Real:
    return ov(a,b)*ph(pt(a,b),sum(sqr(px(a,b,k)-pos(c,k)) for k in range(3)))
def pf(t: Real, d: Real) -> Real:
    r = sqrt(d)
    return ph(t,d) if d < 0.000001 else erf(r/sqrt(t))/r
def eri(a: Nat, b: Nat, c: Nat, d: Nat) -> Real:
    return ov(a,b)*ov(c,d)*pf(pt(a,b)+pt(c,d),sum(sqr(px(a,b,k)-px(c,d,k)) for k in range(3)))
@table(ng(),ng())
def mg(a: Nat, b: Nat) -> Real:
    return 2*db(a)*db(b)*ov(a,b)*sqrt(ph(pt(a,b),0))
thr = 0.0000000001
def term(a: Nat, b: Nat, c: Nat, d: Nat) -> Real:
    m = mg(a,b)*mg(c,d)
    return m if m < thr else (2*PP(a,b)*PP(c,d)-(PP(a,c)*PP(b,d)+PP(a,d)*PP(b,c))/2)*eri(a,b,c,d)
def tw(a: Nat, b: Nat) -> Nat:
    return 2 if b < a else (1 if a == b else 0)
assert all(0 < gt(a) and 0 <= db(a) for a in range(ng()))
assert all(0 < nm(i) for i in range(74))
assert all(abs(PP(a,b)) <= db(a)*db(b) for a in range(ng()) for b in range(ng()))
def wt(a: Nat, b: Nat, c: Nat, d: Nat) -> Real:
    w = tw(c,d)*tw(a*a+b,c*c+d)
    return 0 if w == 0 else w*term(a,b,c,d)
e1 = sum(PP(a,b)*kin(a,b,k) for k in range(3) for a in range(ng()) for b in range(ng())) - 2*sum(Z(c)*sum(PP(a,b)*att(a,b,c) for a in range(ng()) for b in range(ng())) for c in range(36))
e2 = sum((0 if tw(a,b) == 0 else tw(a,b)*sum(wt(a,b,c,d) for c in range(ng()) for d in range(ng()))) for a in range(ng()) for b in range(ng()))
assert show(e1+e2+enuc) < -1267.895
assert Z(0) == 6 and X(0,0) == 16932 and X(0,1) == 11168 and X(0,2) == 8396 and Z(1) == 16 and X(1,0) == 15602 and X(1,1) == 14075 and X(1,2) == 7152 and Z(2) == 6 and X(2,0) == 17048 and X(2,1) == 16358 and X(2,2) == 9286 and Z(3) == 6 and X(3,0) == 15765 and X(3,1) == 16392 and X(3,2) == 11854 and Z(4) == 6 and X(4,0) == 17010 and X(4,1) == 18278 and X(4,2) == 13705 and Z(5) == 7 and X(5,0) == 16171 and X(5,1) == 17829 and X(5,2) == 16265 and Z(6) == 6 and X(6,0) == 17058 and X(6,1) == 15882 and X(6,2) == 17664 and Z(7) == 8 and X(7,0) == 18531 and X(7,1) == 14339 and X(7,2) == 16816 and Z(8) == 6 and X(8,0) == 15865 and X(8,1) == 15694 and X(8,2) == 20298 and Z(9) == 7 and X(9,0) == 13369 and X(9,1) == 14535 and X(9,2) == 20118 and Z(10) == 6 and X(10,0) == 17541 and X(10,1) == 14098 and X(10,2) == 22030 and Z(11) == 6 and X(11,0) == 16401 and X(11,1) == 13852 and X(11,2) == 24664 and Z(12) == 6 and X(12,0) == 16438 and X(12,1) == 16240 and X(12,2) == 26213 and Z(13) == 8 and X(13,0) == 15023 and X(13,1) == 16686 and X(13,2) == 27933 and Z(14) == 8 and X(14,0) == 18272 and X(14,1) == 17858 and X(14,2) == 25545 and Z(15) == 6 and X(15,0) == 16324 and X(15,1) == 20976 and X(15,2) == 13036 and Z(16) == 8 and X(16,0) == 14877 and X(16,1) == 22244 and X(16,2) == 14247 and Z(17) == 8 and X(17,0) == 17471 and X(17,1) == 21794 and X(17,2) == 10957 and Z(18) == 1 and X(18,0) == 16239 and X(18,1) == 10831 and X(18,2) == 10298 and Z(19) == 1 and X(19,0) == 16313 and X(19,1) == 9664 and X(19,2) == 7149 and Z(20) == 1 and X(20,0) == 18982 and X(20,1) == 11295 and X(20,2) == 8388 and Z(21) == 1 and X(21,0) == 19046 and X(21,1) == 15887 and X(21,2) == 9460 and Z(22) == 1 and X(22,0) == 16865 and X(22,1) == 18173 and X(22,2) == 8338 and Z(23) == 1 and X(23,0) == 15931 and X(23,1) == 14532 and X(23,2) == 12731 and Z(24) == 1 and X(24,0) == 13761 and X(24,1) == 16840 and X(24,2) == 11639 and Z(25) == 1 and X(25,0) == 19066 and X(25,1) == 18028 and X(25,2) == 13608 and Z(26) == 1 and X(26,0) == 14990 and X(26,1) == 19147 and X(26,2) == 16987 and Z(27) == 1 and X(27,0) == 15628 and X(27,1) == 17590 and X(27,2) == 21095 and Z(28) == 1 and X(28,0) == 13514 and X(28,1) == 12814 and X(28,2) == 19284 and Z(29) == 1 and X(29,0) == 12181 and X(29,1) == 15614 and X(29,2) == 19072 and Z(30) == 1 and X(30,0) == 19414 and X(30,1) == 14946 and X(30,2) == 22127 and Z(31) == 1 and X(31,0) == 17733 and X(31,1) == 12222 and X(31,2) == 21196 and Z(32) == 1 and X(32,0) == 17444 and X(32,1) == 12438 and X(32,2) == 25751 and Z(33) == 1 and X(33,0) == 14442 and X(33,1) == 13228 and X(33,2) == 24522 and Z(34) == 1 and X(34,0) == 18241 and X(34,1) == 19319 and X(34,2) == 26652 and Z(35) == 1 and X(35,0) == 16956 and X(35,1) == 23512 and X(35,2) == 10562
```

The certificate's arrays, by value or by size: Z = [6, 16, 6, 6, 6, 7, 6, 8, 6, 7, 6, 6, 6, 8, 8, 6, 8, 8, 1, 1, 1, 1, 1, 1, 1, 1, 1, 1, 1, 1, 1, 1, 1, 1, 1, 1]; X: 36 × 3; wm: 2 × 36 × 769; cap = [100000000, 1869835]; rt: 150001; nr = 6685; rr: 6686; bn: 6685; cc: 36 × 10; tt: 36 × 10; ss: 36 × 769; s0 = 0.4; rc: 36; ff: 36 × 3 × 3 × 6685; M0: 36 × 3 × 6686 × 4 × 4; ng = 371; gt: 371; gx: 371 × 3; C0: 74 × 371; db: 371.

The calls to `show` printed:

```text
[-1465.735551120689329327121 +/- 2.30e-22]
[-1267.897201784993020723562 +/- 1.30e-13]
```

## Proof

Comments that start with `-->` or `/->` are Lean's own output: what is new in the first goal and its hypotheses before the next tactic, apart from very long entries. In them, … is a subterm that hasn't changed since that goal or hypothesis was last shown.

```lean
-- Left out here: 13 repetitive declarations (rt_, mo_, tr_, …, ps_).
lemma Facts.lo_ (F : Facts) :   ((-(1465.7356 : ℝ)) ≤ (Numerics.«lower»)) := F.2.2.2.2.2.2.2.2.2.2.2.2.2.1
lemma Facts.gt_ (F : Facts) :   (∀ «a» : ℕ, «a» < (Numerics.«ng») → (((0 : ℝ) < (Numerics.«gt» «a»)) ∧ ((0 : ℝ) ≤ (Numerics.«db» «a»)))) := F.2.2.2.2.2.2.2.2.2.2.2.2.2.2.1
lemma Facts.nm_ (F : Facts) :   (∀ «i» : ℕ, «i» < (74 : ℕ) → ((0 : ℝ) < (Numerics.«nm» «i»))) := F.2.2.2.2.2.2.2.2.2.2.2.2.2.2.2.1
lemma Facts.db_ (F : Facts) :   (∀ «a» : ℕ, «a» < (Numerics.«ng») → (∀ «b» : ℕ, «b» < (Numerics.«ng») → ((|(Numerics.«PP» «a» «b»)|) ≤ ((Numerics.«db» «a») * (Numerics.«db» «b»))))) := F.2.2.2.2.2.2.2.2.2.2.2.2.2.2.2.2.1
lemma Facts.up_ (F : Facts) :   ((((Numerics.«e1» + Numerics.«e2») + Numerics.«enuc»)) < (-(1267.895 : ℝ))) := F.2.2.2.2.2.2.2.2.2.2.2.2.2.2.2.2.2.1
lemma Facts.zx_ (F : Facts) :   (((Numerics.«Z» (0 : ℕ)) = (6 : ℕ)) ∧ (((Numerics.«X» (0 : ℕ) (0 : ℕ)) = (16932 : ℕ)) ∧ (((Numerics.«X» (0 : ℕ) (1 : ℕ)) = (11168 : ℕ)) ∧ (((Numerics.«X» (0 : ℕ) (2 : ℕ)) = (8396 : ℕ)) ∧ (((Numerics.«Z» (1 : ℕ)) = (16 : ℕ)) ∧ (((Numerics.«X» (1 : ℕ) (0 : ℕ)) = (15602 … (the rest restates the numerics in Lean)
noncomputable section
open MeasureTheory Real Numerics
open Finset (range)
open Set (Ioi Ioc Icc Ioo)
section
variable {α β : Type*} [MeasurableSpace α] [MeasurableSpace β] {μ : Measure α} {ν : Measure β} {f g : α → ℝ} {v w : ℝ}
structure HI (μ : Measure α) (f : α → ℝ) (v : ℝ) : Prop where
  i : Integrable f μ
  e : ∫ x, f x ∂μ = v
lemma hi (h : Integrable f μ) : HI μ f (∫ x, f x ∂μ) := ⟨h,rfl⟩
lemma HI.ae (h : HI μ f v) (e : ∀ᵐ x ∂μ, f x = g x) : HI μ g v := ⟨h.1.congr e, (integral_congr_ae e).symm.trans h.2⟩
lemma HI.c (h : HI μ f v) (e : ∀ x, f x = g x) (e' : v = w) : HI μ g w := e' ▸ h.ae (.of_forall e)
lemma HI.add (h : HI μ f v) (k : HI μ g w) : HI μ (fun x => f x+g x) (v+w) := ⟨h.1.add k.1, by rw [integral_add h.1 k.1,h.2,k.2]⟩
lemma HI.sub (h : HI μ f v) (k : HI μ g w) : HI μ (fun x => f x-g x) (v-w) := ⟨h.1.sub k.1, by rw [integral_sub h.1 k.1,h.2,k.2]⟩
lemma HI.mul (h : HI μ f v) (c : ℝ) : HI μ (fun x => c*f x) (c*v) := ⟨h.1.const_mul c, by rw [integral_const_mul,h.2]⟩
lemma HI.sum {ι : Type*} (s : Finset ι) {f : ι → α → ℝ} {v : ι → ℝ} (h : ∀ i ∈ s, HI μ (f i) (v i)) : HI μ (fun x => ∑ i ∈ s, f i x) (∑ i ∈ s, v i) := …  -- left out, as it's much like another proof
lemma HI.le (h : HI μ f v) (k : HI μ g w) (e : ∀ᵐ x ∂μ, f x ≤ g x) : v ≤ w := h.2 ▸ k.2 ▸ integral_mono_ae h.1 k.1 e
lemma HI.nn (h : HI μ f v) (e : ∀ x, 0 ≤ f x) : 0 ≤ v := h.2 ▸ integral_nonneg e
lemma HI.comp (h : HI μ f v) {e : β → α} (m : MeasurePreserving e ν μ) : HI ν (fun x => f (e x)) v := …  -- left out, as it's much like another proof
lemma HI.un {e : β → α} (m : MeasurePreserving e ν μ) (k : Measurable f) (h : HI ν (fun x => f (e x)) v) : HI μ f v := by
  have i := (m.integrable_comp k.aestronglyMeasurable).1 h.1
  exact ⟨i, ((hi i).comp m).2.symm.trans h.2⟩
variable [SFinite μ] [SFinite ν]
lemma HI.prod {g : β → ℝ} (h : HI μ f v) (k : HI ν g w) : HI (μ.prod ν) (fun x => f x.1*g x.2) (v*w) := ⟨h.1.mul_prod k.1, by rw [integral_prod_mul,h.2,k.2]⟩
lemma HI.l {F : α × β → ℝ} (h : HI (μ.prod ν) F v) : HI μ (fun x => ∫ y, F (x,y) ∂ν) v := ⟨h.1.integral_prod_left, by rw [← integral_prod _ h.1,h.2]⟩
lemma HI.r {F : α × β → ℝ} (h : HI (μ.prod ν) F v) : HI ν (fun y => ∫ x, F (x,y) ∂μ) v := ⟨h.1.integral_prod_right, by rw [← integral_prod_symm _ h.1,h.2]⟩
lemma HI.ton (h : HI μ f v) (F : α × β → ℝ) (m : Measurable F) (k : ∀ᵐ x ∂μ, (∀ y, 0 ≤ F (x,y)) ∧ HI ν (fun y => F (x,y)) (f x)) : HI (μ.prod ν) F v := by
  have i : Integrable F (μ.prod ν) := (integrable_prod_iff m.aestronglyMeasurable).2 ⟨k.mono fun x h => h.2.1, h.1.congr (k.mono fun x h => by simp only [Real.norm_of_nonneg (h.1 _),h.2.2])⟩
  exact ⟨i, ((hi i).l.ae (k.mono fun x h => h.2.2)).2.symm.trans h.2⟩
end
macro "sc " i:ident h:ident : tactic => `(tactic| refine Finset.sum_congr rfl fun $i $h => ?_)
lemma mr {i n : ℕ} (h : i ∈ range n) : i < n := Finset.mem_range.1 h
lemma nsq (x : Space) : ‖x‖^2 = x 0^2+x 1^2+x 2^2 := by simp [EuclideanSpace.norm_sq_eq,Fin.sum_univ_three]
def gg (t d : ℝ) := exp (-d/t)/√(π*t)^3
def G (t : ℝ) (c x : Space) := gg t (‖x-c‖^2)
lemma Gs (t c x) : G t c x = G t x c := by simp [G,norm_sub_rev]
lemma Gn (t c x) : 0 ≤ G t c x := by unfold G gg; positivity
@[fun_prop] lemma Gd (t c) : ContDiff ℝ (⊤:ℕ∞) (G t c) := ((((contDiff_id.sub contDiff_const).norm_sq ℝ).neg.div_const _).exp).div_const _
lemma G1 {t} (h : 0<t) (c) : HI volume (G t c) 1 := by
  have : ∫ x, G t c x = 1 := by
    unfold G
    --> ⊢ ∫ (x : Space), gg t (‖x - c‖ ^ 2) = 1
    rw [integral_sub_right_eq_self (fun x : Space => gg t (‖x‖^2))]
    --> ⊢ ∫ (x : Space), gg t (‖x‖ ^ 2) ∂volume = 1
    simp only [gg,integral_div,show ∀ d, -d/t = -t⁻¹*d from fun d => by ring]
    --> ⊢ (∫ (a : Space), rexp (-t⁻¹ * ‖a‖ ^ 2) ∂volume) / √(π * t) ^ 3 = 1
    rw [GaussianFourier.integral_rexp_neg_mul_sq_norm (by positivity),div_eq_one_iff_eq (by positivity),sqrt_eq_rpow,← rpow_natCast,← rpow_mul (by positivity)]
    --> ⊢ (π / t⁻¹) ^ (↑(Module.finrank ℝ Space) / 2) = (π * t) ^ (1 / 2 * ↑3)
    norm_num
  exact ⟨integrable_of_integral_eq_one this,this⟩
def mid (s t : ℝ) (a b : Space) : Space := (s+t)⁻¹ • (t•a+s•b)
lemma Gm {s t} (hs : 0< s) (ht : 0<t) (a b x) : G s a x*G t b x = G (s+t) b a*G (s*t/(s+t)) (mid s t a b) x := by
  simp only [G,gg,div_mul_div_comm,← exp_add,← mul_pow]
  rw [← sqrt_mul (by positivity),← sqrt_mul (by positivity)]
  congr 2
  · simp only [nsq]; simp [mid]; field_simp; ring
  · congr 1; field_simp
lemma G2 {s t} (hs : 0< s) (ht : 0<t) (a b) : HI volume (fun x => G s a x*G t b x) (G (s+t) b a) :=
  ((G1 (by positivity) _).mul _).c (fun x => (Gm hs ht a b x).symm) (mul_one _)
abbrev mp : Measure ℝ := volume.restrict (Ioi 0)
lemma mpp : ∀ᵐ r ∂mp, 0<r := ae_restrict_mem measurableSet_Ioi
lemma c0p : 0<c0 := by unfold c0; positivity
lemma subs {t d z : ℝ} (b : ℝ) (ht : 0<t) {S : Set ℝ} (m : MeasurableSet S) (p : ∀ v ∈ S, 0<v) (e : (fun v => t/v^2-b) '' S = Ioi 0)
    (h : HI (volume.restrict S) (fun v => c0/√t*exp (-(d/t)*v^2)) z) : HI mp (fun u => π*gg (b+u) d) z := by
  have D : ∀ v ∈ S, HasDerivWithinAt (fun v => t/v^2-b) (-(2*t/v^3)) S v := fun v hv => by
    --> v : ℝ;  hv : v ∈ S  ⊢ HasDerivWithinAt (fun v => t / v ^ 2 - b) (-(2 * t / v ^ 3)) S v
    have := p v hv
    --> this : 0 < v
    refine ((((hasDerivAt_const v t).div (hasDerivAt_pow 2 v) (by positivity)).sub_const b).congr_deriv ?_).hasDerivWithinAt
    --> ⊢ (0 * v ^ 2 - t * (↑2 * v ^ (2 - 1))) / (v ^ 2) ^ 2 = -(2 * t / v ^ 3)
    simp; /-> ⊢ -(t * (2 * v)) / (v ^ 2) ^ 2 = -(2 * t / v ^ 3) -/ field_simp
  have I : S.InjOn (fun v => t/v^2-b) := fun x hx y hy e => by
    --> x : ℝ;  hx : x ∈ S;  y : ℝ;  hy : y ∈ S;  e : (fun v => t / v ^ 2 - b) x = (fun v => t / v ^ 2 - b) y
    --> ⊢ x = y
    have a := p x hx; have b := p y hy
    --> e✝ : (fun v => t / v ^ 2 - b✝) '' S = Ioi 0
    --> D : ∀ v ∈ S, HasDerivWithinAt (fun v => t / v ^ 2 - b✝) (-(2 * t / v ^ 3)) S v
    --> e : (fun v => t / v ^ 2 - b✝) x = (fun v => t / v ^ 2 - b✝) y;  a : 0 < x;  b : 0 < y
    simp only [sub_left_inj] at e; field_simp at e; /-> e : y ^ 2 = x ^ 2 -/ nlinarith
  have k := h.ae (g := fun v => |-(2*t/v^3)| • (π*gg (b+(t/v^2-b)) d)) ((ae_restrict_mem m).mono fun v hv => by
    --> v : ℝ;  hv : v ∈ S
    --> ⊢ c0 / √t * rexp (-(d / t) * v ^ 2) = |(-(2 * t / v ^ 3))| • (π * gg (b + (t / v ^ 2 - b)) d)
    have := p v hv
    --> this : 0 < v
    rw [abs_neg,abs_of_pos (by positivity),add_sub_cancel,gg,sqrt_mul pi_pos.le,sqrt_div ht.le,sqrt_sq this.le,c0,smul_eq_mul]
    --> ⊢ 2 / √π / √t * rexp (-(d / t) * v ^ 2) = 2 * t / v ^ 3 * (π * (rexp (-d / (t / v ^ 2)) / (√π * (√t / v)) ^ 3))
    field_simp; rw [sq_sqrt ht.le,sq_sqrt pi_pos.le]; /-> ⊢ π * t = t * π -/ try ring)
  --> k : HI (volume.restrict S) (fun v => |(-(2 * t / v ^ 3))| • (π * gg (b + (t / v ^ 2 - b)) d)) z
  rw [mp,← e]
  --> ⊢ HI (volume.restrict ((fun v => t / v ^ 2 - b) '' S)) (fun u => π * gg (b + u) d) z
  exact ⟨(integrableOn_image_iff_integrableOn_abs_deriv_smul m D I _).2 k.1,(integral_image_eq_integral_abs_deriv_smul m D I _).trans k.2⟩
lemma phI {t} (ht : 0<t) (d) : HI mp (fun u => π*gg (t+u) d) (ph t d) := by
  refine subs t ht (S := Ioo 0 1) measurableSet_Ioo (fun _ h => h.1) ?_ (HI.mul ⟨?_,?_⟩ _)
  --> ⊢ (fun v => t / v ^ 2 - t) '' Ioo 0 1 = Ioi 0
  · ext u; constructor
    --> u : ℝ  ⊢ u ∈ (fun v => t / v ^ 2 - t) '' Ioo 0 1 → u ∈ Ioi 0
    · rintro ⟨v,⟨a,b⟩,rfl⟩
      --> v : ℝ;  a : 0 < v;  b : v < 1  ⊢ (fun v => t / v ^ 2 - t) v ∈ Ioi 0
      simp only [Set.mem_Ioi,sub_pos]; rw [lt_div_iff₀ (by positivity)]; /-> ⊢ t * v ^ 2 < t -/ exact mul_lt_of_lt_one_right ht (by nlinarith)
    --> u : ℝ  ⊢ u ∈ Ioi 0 → u ∈ (fun v => t / v ^ 2 - t) '' Ioo 0 1
    · intro (h : 0<u)
      --> h : 0 < u
      refine ⟨√(t/(t+u)),⟨by positivity,?_⟩,?_⟩
      --> ⊢ √(t / (t + u)) < 1
      · rw [sqrt_lt' one_pos,div_lt_iff₀ (by positivity)]; /-> ⊢ t < 1 ^ 2 * (t + u) -/ linarith
      --> ⊢ (fun v => t / v ^ 2 - t) √(t / (t + u)) = u
      · dsimp only; rw [sq_sqrt (by positivity)]; field_simp; /-> ⊢ t + u - t = u -/ ring
  --> ⊢ Integrable (fun v => rexp (-(d / t) * v ^ 2)) (volume.restrict (Ioo 0 1))
  · exact (Continuous.integrableOn_Icc (by fun_prop)).mono_set Set.Ioo_subset_Icc_self
  --> ⊢ ∫ (x : ℝ) in Ioo 0 1, rexp (-(d / t) * x ^ 2) = boys 0 (d / t)
  · simp [boys,intervalIntegral.integral_of_le,integral_Ioc_eq_integral_Ioo]
lemma coI {r : ℝ} (h : 0<r) : HI mp (fun u => π*gg (0+u) (r^2)) (1/r) := by
  refine subs 0 one_pos (S := Ioi 0) measurableSet_Ioi (fun _ h => h) ?_ ⟨(integrable_exp_neg_mul_sq (by positivity)).integrableOn.const_mul _,?_⟩
  --> ⊢ (fun v => 1 / v ^ 2 - 0) '' Ioi 0 = Ioi 0
  · ext u; constructor
    --> u : ℝ  ⊢ u ∈ (fun v => 1 / v ^ 2 - 0) '' Ioi 0 → u ∈ Ioi 0
    · rintro ⟨v,(a : 0<v),rfl⟩; simp; /-> v : ℝ;  a : 0 < v  ⊢ 0 < v ^ 2 -/ positivity
    --> u : ℝ  ⊢ u ∈ Ioi 0 → u ∈ (fun v => 1 / v ^ 2 - 0) '' Ioi 0
    · intro (h : 0<u); /-> h : 0 < u -/ exact ⟨(√u)⁻¹,by simpa,by simp [h.le]⟩
  --> ⊢ ∫ (x : ℝ) in Ioi 0, c0 / √1 * rexp (-(r ^ 2 / 1) * x ^ 2) = 1 / r
  · rw [integral_const_mul,integral_gaussian_Ioi]; simp [c0,sqrt_div pi_pos.le,h.le]; /-> ⊢ √π / r / √π = r⁻¹ -/ field_simp
lemma smear {s t} (hs : 0 ≤ s) (ht : 0<t) (c y) {h : Space → ℝ} (H : ∀ᵐ x, HI mp (fun u => π*G (s+u) y x) (h x)) : HI volume (fun x => G t c x*h x) (ph (t+s) (‖c-y‖^2)) := by
  refine ((phI (t := t+s) (by positivity) _).ton (fun p : ℝ × Space => G t c p.2*(π*G (s+p.1) y p.2)) (by unfold G gg; fun_prop) (mpp.mono fun u hu => ⟨fun x => by unfold G gg; positivity,?_⟩)).r.ae (H.mono fun x h => (h.mul (G t c x)).2)
  --> u : ℝ;  hu : 0 < u
  --> ⊢ HI volume (fun y_1 => G t c (u, y_1).2 * (π * G (s + (u, y_1).1) y (u, y_1).2)) (π * gg (t + s + u) (‖c - y‖ ^ 2))
  exact ((G2 ht (t := s+u) (by positivity) c y).mul π).c (fun x => by ring) (by rw [add_assoc]; /-> ⊢ π * G (t + (s + u)) y c = π * gg (t + (s + u)) (‖c - y‖ ^ 2) -/ rfl)
lemma GC {t} (ht : 0<t) (c y) : HI volume (fun x => G t c x*(1/‖x-y‖)) (ph t (‖c-y‖^2)) := by
  simpa only [add_zero] using smear le_rfl ht c y ((volume.ae_ne y).mono fun x h => coI (norm_pos_iff.2 (sub_ne_zero.2 h)))
lemma GE {s t} (hs : 0< s) (ht : 0<t) (a b) : HI (volume.prod volume) (fun p : Space × Space => G s a p.1*(G t b p.2*(1/‖p.1-p.2‖))) (ph (s+t) (‖a-b‖^2)) := by
  refine (smear ht.le hs a b (.of_forall fun x => phI ht (‖x-b‖^2))).ton _ (by unfold G gg; fun_prop) (.of_forall fun x => ⟨fun y => by unfold G gg; positivity,?_⟩)
  --> x : Space
  --> ⊢ HI volume (fun y => G s a (x, y).1 * (G t b (x, y).2 * (1 / ‖(x, y).1 - (x, y).2‖))) (G s a x * ph t (‖x - b‖ ^ 2))
  simpa only [norm_sub_rev x] using (GC ht b x).mul (G s a x)
lemma phP {ι : Type} (S : Finset ι) (c t : ι → ℝ) (x : ι → Space) (h : ∀ i ∈ S, 0<t i) : 0 ≤ ∑ i ∈ S, ∑ j ∈ S, c i*c j*ph (t i+t j) (‖x i-x j‖^2) := by
  rw [← (HI.sum S fun i a => HI.sum S fun j b => (phI (add_pos (h i a) (h j b)) (‖x i-x j‖^2)).mul (c i*c j)).2]
  --> ⊢ 0 ≤ ∫ (x_1 : ℝ), ∑ i ∈ S, ∑ i_1 ∈ S, c i * c i_1 * (π * gg (t i + t i_1 + x_1) (‖x i - x i_1‖ ^ 2)) ∂mp
  refine integral_nonneg_of_ae (mpp.mono fun u hu => ?_)
  --> u : ℝ;  hu : 0 < u
  --> ⊢ 0 u ≤ (fun x_1 => ∑ i ∈ S, ∑ i_1 ∈ S, c i * c i_1 * (π * gg (t i + t i_1 + x_1) (‖x i - x i_1‖ ^ 2))) u
  refine ((HI.sum S fun i a => HI.sum S fun j b => ((G2 (add_pos (h i a) (half_pos hu)) (add_pos (h j b) (half_pos hu)) (x i) (x j)).mul π).mul (c i*c j)).c (g := fun y => π*(∑ i ∈ S, c i*G (t i+u/2) (x i) y)^2) (fun y => ?_) ?_).nn fun y => by positivity
  --> y : Space
  --> ⊢ ∑ i ∈ S, ∑ i_1 ∈ S, c i * c i_1 * (π * (G (t i + u / 2) (x i) y * G (t i_1 + u / 2) (x i_1) y)) = π * (∑ i ∈ S, c i * G (t i + u / 2) (x i) y) ^ 2
  · rw [sq,Finset.sum_mul_sum]; simp only [Finset.mul_sum]; sc i a; sc j b; /-> i : ι;  a : i ∈ S;  j : ι;  b : j ∈ S  ⊢ c i * c j * (π * (G (t i + u / 2) (x i) y * G (t j + u / 2) (x j) y)) = π * (c i * G (t i + u / 2) (x i) y * (c j * G (t j + u / 2) (x j) y)) -/ ring
  --> ⊢ ∑ i ∈ S, ∑ i_1 ∈ S, c i * c i_1 * (π * G (t i + u / 2 + (t i_1 + u / 2)) (x i_1) (x i)) = …
  · sc i a; sc j b; unfold G; congr 3; /-> i : ι;  a : i ∈ S;  j : ι;  b : j ∈ S  ⊢ t i + u / 2 + (t j + u / 2) = t i + t j + u -/ ring
lemma phE (t r : ℝ) (h : 0<t) : r*ph t (r^2) = c0*∫ v in (0:ℝ)..r/√t, exp (-1*v^2) := by
  have := intervalIntegral.smul_integral_comp_mul_left (a := 0) (b := 1) (fun v => exp (-1*v^2)) (r/√t)
  --> this : (r / √t) • ∫ (x : ℝ) in 0..1, rexp (-1 * (r / √t * x) ^ 2) = ∫ (x : ℝ) in r / √t * 0..r / √t * 1, rexp (-1 * x ^ 2)
  rw [mul_zero,mul_one] at this
  --> this : (r / √t) • ∫ (x : ℝ) in 0..1, rexp (-1 * (r / √t * x) ^ 2) = ∫ (x : ℝ) in 0..r / √t, rexp (-1 * x ^ 2)
  rw [← this]; simp [ph,boys,mul_pow,div_pow,h.le]; /-> ⊢ r * (c0 / √t * ∫ (t_1 : ℝ) in 0..1, rexp (-(r ^ 2 / t * t_1 ^ 2))) = c0 * (r / √t * ∫ (x : ℝ) in 0..1, rexp (-(r ^ 2 / t * x ^ 2))) -/ ring
lemma phM {t a b : ℝ} (h : 0<t) (ha : 0≤a) (k : a≤b) : a*ph t (a^2) ≤ b*ph t (b^2) := by
  rw [phE _ _ h,phE _ _ h]
  --> ⊢ c0 * ∫ (v : ℝ) in 0..a / √t, rexp (-1 * v ^ 2) ≤ c0 * ∫ (v : ℝ) in 0..b / √t, rexp (-1 * v ^ 2)
  exact mul_le_mul_of_nonneg_left (intervalIntegral.integral_mono_interval le_rfl (by positivity) (by gcongr) (.of_forall fun x => (exp_pos _).le) (Continuous.intervalIntegrable (by fun_prop) _ _)) c0p.le
lemma phL {t r : ℝ} (h : 0<t) (k : 0<r) : ph t (r^2) ≤ 1/r := by
  rw [le_div_iff₀' k,phE _ _ h,intervalIntegral.integral_of_le (by positivity)]
  refine (mul_le_mul_of_nonneg_left (setIntegral_mono_set (t := Ioi 0) (integrable_exp_neg_mul_sq one_pos).integrableOn (.of_forall fun x => (exp_pos _).le) (.of_forall fun x h => h.1)) c0p.le).trans ?_
  rw [integral_gaussian_Ioi,c0,div_one]; apply le_of_eq; field_simp
lemma phN (t d) : 0 ≤ ph t d := mul_nonneg (div_nonneg c0p.le (sqrt_nonneg _)) (intervalIntegral.integral_nonneg zero_le_one fun x _ => by simp [exp_nonneg])
@[fun_prop] lemma phC (t) : Continuous (ph t) := by
  unfold ph boys
  exact continuous_const.mul (intervalIntegral.continuous_parametric_intervalIntegral_of_continuous' (by unfold Function.uncurry; fun_prop) _ _)
lemma phB {s t d} (h : 0< s) (k : s≤t) (hd : 0≤d) : ph t d ≤ ph s 0 := by
  have ht := h.trans_le k
  --> ht : 0 < t
  refine (phI ht d).le (phI h 0) (mpp.mono fun u hu => ?_)
  --> u : ℝ;  hu : 0 < u  ⊢ π * gg (t + u) d ≤ π * gg (s + u) 0
  have : -d/(t+u) ≤ 0 := div_nonpos_of_nonpos_of_nonneg (by linarith) (by positivity)
  simp only [gg,neg_zero,zero_div]; /-> ⊢ π * (rexp (-d / (t + u)) / √(π * (t + u)) ^ 3) ≤ π * (rexp 0 / √(π * (s + u)) ^ 3) -/ gcongr
abbrev Cf (n : ℕ) := Fin n → Space
lemma HI.pi {n} {f : Fin n → Space → ℝ} {v : Fin n → ℝ} (h : ∀ i, HI volume (f i) (v i)) : HI volume (fun x : Cf n => ∏ i, f i (x i)) (∏ i, v i) := …  -- left out, as it's much like another proof
lemma spl {n} (i : Fin (n+1)) : MeasurePreserving (fun x : Cf (n+1) => (x i,fun k => x (i.succAbove k))) volume (volume.prod volume) := volume_preserving_piFinSuccAbove (fun _ => Space) i
lemma ins {n} (i : Fin (n+1)) : MeasurePreserving (fun p : Space × Cf n => (i.insertNth p.1 p.2 : Cf (n+1))) (volume.prod volume) volume := (volume_preserving_piFinSuccAbove (fun _ => Space) i).symm
lemma pi1 {n} (i : Fin (n+1)) {f : Fin (n+1) → Space → ℝ} {v : Fin (n+1) → ℝ} (h : ∀ i, HI volume (f i) (v i)) {g : Space → ℝ} {w} (k : HI volume g w) : HI volume (fun x : Cf (n+1) => g (x i)*∏ l, if l=i then 1 else f l (x l)) (w*∏ l, if l=i then 1 else v l) := by
  simpa [Fin.prod_univ_succAbove _ i] using (k.prod (HI.pi fun l => h (i.succAbove l))).comp (spl i)
lemma pi2 {n} (i j : Fin (n+2)) (e : j≠i) {f : Fin (n+2) → Space → ℝ} {v : Fin (n+2) → ℝ} (h : ∀ i, HI volume (f i) (v i)) {g : Space × Space → ℝ} {w} (k : HI (volume.prod volume) g w) : HI volume (fun x : Cf (n+2) => g (x i,x j)*∏ l, if l=i ∨ l=j then 1 else f l (x l)) (w*∏ l, if l=i ∨ l=j then 1 else v l) := by
  obtain ⟨j,rfl⟩ := Fin.exists_succAbove_eq e
  --> j : Fin (n + 1);  e : i.succAbove j ≠ i
  --> ⊢ HI volume (fun x => g (x i, x (i.succAbove j)) * ∏ l, if l = i ∨ l = i.succAbove j then 1 else f l (x l)) (w * ∏ l, if l = i ∨ l = i.succAbove j then 1 else v l)
  have := (((k.prod (HI.pi fun l => h (i.succAbove (j.succAbove l)))).comp (measurePreserving_prodAssoc volume volume volume).symm).comp ((MeasurePreserving.id volume).prod (spl j))).comp (spl i)
  --> this : HI volume (fun x => g (MeasurableEquiv.prodAssoc.symm (Prod.map id (fun x => (x j, fun k => x (j.succAbove k))) (x i, fun k => x (i.succAbove k)))).1 * ∏ i_1, f (i.succAbove (j.succAbove i_1)) ((MeasurableEquiv.prodAssoc.symm (Prod.map id (fun x => (x j, fun k => x (j.succAbove k))) (x i, fun k => x (i.succAbove k)))).2 i_1)) (w * ∏ i_1, v (i.succAbove (j.succAbove i_1)))
  simpa [Fin.prod_univ_succAbove _ i,Fin.prod_univ_succAbove _ j,MeasurableEquiv.prodAssoc] using this
def RR (a : ℕ) : Space := !₂[pos a 0,pos a 1,pos a 2]
lemma ddE (a b) : dd a b = ‖RR a-RR b‖^2 := by rw [nsq]; /-> ⊢ dd a b = (RR a - RR b).ofLp 0 ^ 2 + (RR a - RR b).ofLp 1 ^ 2 + (RR a - RR b).ofLp 2 ^ 2 -/ simp [dd,RR,Finset.sum_range_succ,sq]
def Pot (x : Cf 148) : ℝ := ∑ i, ((∑ j ∈ Finset.Iio i, 1/‖x i-x j‖)-∑ a ∈ range 36, (Z a:ℝ)*(1/‖x i-RR a‖))+enuc
abbrev ee (k : Fin 3) : Space := EuclideanSpace.single k 1
lemma tri {n} (f : Fin n → Fin n → ℝ) (h : ∀ i j, f i j=f j i) : ∑ i, ∑ j, f i j = 2*∑ i, ∑ j ∈ Finset.Iio i, f i j+∑ i, f i i := …  -- left out, as it's much like another proof
end
noncomputable section
open MeasureTheory Real Numerics
open Finset (range)
open Set (Ioi Ioc Icc Ioo)
namespace SL
abbrev I := Fin 148
abbrev Pm := Equiv.Perm I
def sp (i : I) : Prop := i.val<74
open Classical
def Gp : Subgroup Pm where
  carrier := {s | ∀ i, sp (s i) ↔ sp i}
  one_mem' := fun _ => Iff.rfl
  mul_mem' := fun a b i => (a _).trans (b i)
  inv_mem' := fun {s} a i => by simpa using (a (s⁻¹ i)).symm
lemma exG : ∃ S : Finset Pm, ∀ s, s∈S ↔ s∈Gp := (Set.toFinite (Gp : Set Pm)).exists_finset
def GG := exG.choose
lemma mG {s} : s∈GG ↔ s∈Gp := exG.choose_spec s
lemma spG {s} (h : s∈GG) (i) : sp (s i) ↔ sp i := mG.1 h i
lemma swG {i j} (h : sp i ↔ sp j) : Equiv.swap i j ∈ Gp := fun k => by grind
def sg (s : Pm) : ℝ := ((Equiv.Perm.sign s : ℤ):ℝ)
lemma sg2 (s) : sg s*sg s=1 := by unfold sg; rw [← Int.cast_mul,Int.units_coe_mul_self]; /-> ⊢ ↑1 = 1 -/ simp
lemma sgs (s) {i j} (h : i≠j) : sg (s*Equiv.swap i j) = -sg s := by simp [sg,h]
variable (φ : I → Space → ℝ)
def psi (x : Cf 148) := ∑ s ∈ GG, sg s*∏ k, φ (s k) (x k)
lemma pau : Pauli 74 (psi φ) := by
  intro i j h e x
  --> i j : Fin 148;  h : i ≠ j;  e : ↑i < 74 ↔ ↑j < 74;  x : Fin 148 → Space
  --> ⊢ psi φ (x ∘ ⇑(Equiv.swap i j)) = -psi φ x
  unfold psi; rw [← Finset.sum_neg_distrib]
  --> ⊢ ∑ s ∈ GG, sg s * ∏ k, φ (s k) ((x ∘ ⇑(Equiv.swap i j)) k) = ∑ x_1 ∈ GG, -(sg x_1 * ∏ k, φ (x_1 k) (x k))
  refine Finset.sum_equiv (Equiv.mulRight (Equiv.swap i j)) (fun s => ?_) fun s _ => ?_
  --> s : Pm  ⊢ s ∈ GG ↔ (Equiv.mulRight (Equiv.swap i j)) s ∈ GG
  · simp only [mG]; /-> ⊢ s ∈ Gp ↔ (Equiv.mulRight (Equiv.swap i j)) s ∈ Gp -/ exact (Gp.mul_mem_cancel_right (swG e)).symm
  --> s : Pm;  x✝ : s ∈ GG
  --> ⊢ … = -(sg ((Equiv.mulRight (Equiv.swap i j)) s) * ∏ k, φ (((Equiv.mulRight (Equiv.swap i j)) s) k) (x k))
  · simp only [Equiv.coe_mulRight,sgs s h,neg_mul,neg_neg]
    --> ⊢ sg s * ∏ k, φ (s k) ((x ∘ ⇑(Equiv.swap i j)) k) = sg s * ∏ k, φ ((s * Equiv.swap i j) k) (x k)
    rw [← Equiv.prod_comp (Equiv.swap i j)]; /-> ⊢ sg s * ∏ i_1, φ (s ((Equiv.swap i j) i_1)) ((x ∘ ⇑(Equiv.swap i j)) ((Equiv.swap i j) i_1)) = … -/ simp
lemma two {s t : Pm} {i j} (h : ∀ l, ¬(l=i ∨ l=j) → s l=t l) : t=s ∨ t=s*Equiv.swap i j := by
  obtain ⟨a,ha⟩ := s.surjective (t i)
  --> a : I;  ha : s a = t i
  obtain ⟨b,hb⟩ := s.surjective (t j)
  --> b : I;  hb : s b = t j
  have A : a=i ∨ a=j := by by_contra c; /-> c : ¬(a = i ∨ a = j)  ⊢ False -/ exact c (.inl (t.injective ((h a c).symm.trans ha)))
  have B : b=i ∨ b=j := by by_contra c; /-> c : ¬(b = i ∨ b = j)  ⊢ False -/ exact c (.inr (t.injective ((h b c).symm.trans hb)))
  have : t i=t j → i=j := fun h => t.injective h
  rcases A with A|A
  --> A : a = i
  · left; refine Equiv.ext fun l => ?_; have := h l; /-> l : I;  this : ¬(l = i ∨ l = j) → s l = t l  ⊢ t l = s l -/ grind
  --> A : a = j
  · right; refine Equiv.ext fun l => ?_; have := h l; simp only [Equiv.Perm.mul_apply]; /-> l : I;  this : ¬(l = i ∨ l = j) → s l = t l  ⊢ t l = s ((Equiv.swap i j) l) -/ grind
def ON := ∀ i j, (sp i ↔ sp j) → HI volume (fun x => φ i x*φ j x) (if i=j then 1 else 0)
def am (χ : I → Space → ℝ) (i : I) (x : Cf 148) := ∑ s ∈ GG, sg s*(χ (s i) (x i)*∏ l, if l=i then 1 else φ (s l) (x l))
lemma pe {n} (f : Fin n → ℝ) (i) : (∏ l, if l=i then 1 else f l) = ∏ l ∈ Finset.univ.erase i, f l := by simp [Finset.prod_ite,Finset.filter_ne']
lemma p1 {n} (f : Fin n → ℝ) (i) : ∏ l, f l = f i*∏ l, if l=i then 1 else f l := by rw [pe,Finset.mul_prod_erase _ _ (Finset.mem_univ _)]
lemma p2 {n} (f : Fin n → ℝ) {i j} (h : j≠i) : ∏ l, f l = f i*f j*∏ l, if l=i ∨ l=j then 1 else f l := by
  rw [p1 f i,p1 _ j,if_neg h,mul_assoc]; congr 3; ext l; /-> l : Fin n  ⊢ (if l = j then 1 else if l = i then 1 else f l) = if l = i ∨ l = j then 1 else f l -/ grind
lemma pm {n} (p : Fin n → Prop) [DecidablePred p] (f g : Fin n → ℝ) : (∏ l, if p l then 1 else f l*g l) = (∏ l, if p l then 1 else f l)*∏ l, if p l then 1 else g l := by
  rw [← Finset.prod_mul_distrib]; congr 1; ext l; /-> l : Fin n  ⊢ (if p l then 1 else f l * g l) = (if p l then 1 else f l) * if p l then 1 else g l -/ split_ifs <;> simp
lemma amE (i x) : am φ φ i x=psi φ x := by unfold am psi; sc s h; /-> s : Pm;  h : s ∈ GG  ⊢ sg s * (φ (s i) (x i) * ∏ l, if l = i then 1 else φ (s l) (x l)) = sg s * ∏ k, φ (s k) (x k) -/ rw [p1 (fun k => φ (s k) (x k)) i]
variable {φ}
lemma one (o : ON φ) (χ : I → Space → ℝ) (W : Space → ℝ) {A : I → I → ℝ} (h : ∀ a b, HI volume (fun x => χ a x*χ b x*W x) (A a b)) (i) : HI volume (fun x => W (x i)*am φ χ i x^2) (∑ s ∈ GG, A (s i) (s i)) := by
  refine (HI.sum GG fun s a => HI.sum GG fun t b => (pi1 i (fun l => o (s l) (t l) (by rw [spG a,spG b])) (h (s i) (t i))).mul (sg s*sg t)).c (fun x => ?_) ?_
  --> x : Cf (147 + 1)
  --> ⊢ ∑ i_1 ∈ GG, ∑ i_2 ∈ GG, sg i_1 * sg i_2 * (χ (i_1 i) (x i) * χ (i_2 i) (x i) * W (x i) * ∏ l, if l = i then 1 else φ (i_1 l) (x l) * φ (i_2 l) (x l)) = W (x i) * am φ χ i x ^ 2
  · rw [am,sq,Finset.sum_mul_sum]; simp only [Finset.mul_sum]; sc s a; sc t b; rw [pm]; /-> s : Pm;  a : s ∈ GG;  t : Pm;  b : t ∈ GG  ⊢ sg s * sg t * (χ (s i) (x i) * χ (t i) (x i) * W (x i) * ((∏ l, if l = i then 1 else φ (s l) (x l)) * ∏ l, if l = i then 1 else φ (t l) (x l))) = W (x i) * (sg s * (χ (s i) (x i) * ∏ l, if l = i then 1 else φ (s l) (x l)) * (sg t * (χ (t i) (x i) * ∏ l, if l = i then 1 else φ (t l) (x l)))) -/ ring
  --> ⊢ ∑ i_1 ∈ GG, ∑ i_2 ∈ GG, sg i_1 * sg i_2 * (A (i_1 i) (i_2 i) * ∏ l, if l = i then 1 else if i_1 l = i_2 l then 1 else 0) = ∑ s ∈ GG, A (s i) (s i)
  · sc s a
    --> s : Pm;  a : s ∈ GG
    --> ⊢ ∑ i_1 ∈ GG, sg s * sg i_1 * (A (s i) (i_1 i) * ∏ l, if l = i then 1 else if s l = i_1 l then 1 else 0) = A (s i) (s i)
    rw [Finset.sum_eq_single_of_mem s a]
    --> ⊢ sg s * sg s * (A (s i) (s i) * ∏ l, if l = i then 1 else if s l = s l then 1 else 0) = A (s i) (s i)
    · simp [sg2]
    --> ⊢ ∀ b ∈ GG, b ≠ s → sg s * sg b * (A (s i) (b i) * ∏ l, if l = i then 1 else if s l = b l then 1 else 0) = 0
    intro t b c
    --> t : Pm;  b : t ∈ GG;  c : t ≠ s
    --> ⊢ sg s * sg t * (A (s i) (t i) * ∏ l, if l = i then 1 else if s l = t l then 1 else 0) = 0
    obtain ⟨l,u,v⟩ : ∃ l, l≠i ∧ s l≠t l := by
      by_contra! k
      --> k : ∀ (l : I), l ≠ i → s l = t l  ⊢ False
      have := two (s := s) (t := t) (i := i) (j := i) (by simpa using k)
      --> this : t = s ∨ t = s * Equiv.swap i i
      rw [Equiv.swap_self] at this; /-> this : t = s ∨ t = s * Equiv.refl I -/ exact this.elim c c
    rw [Finset.prod_eq_zero (Finset.mem_univ l) (by simp [u,v])]; /-> ⊢ sg s * sg t * (A (s i) (t i) * 0) = 0 -/ simp
lemma cnt (f : I → ℝ) : ∑ i, ∑ s ∈ GG, f (s i) = GG.card*∑ i, f i := by
  rw [Finset.sum_comm]; simp only [Equiv.sum_comp _ f]; /-> ⊢ ∑ x ∈ GG, ∑ i, f i = ↑GG.card * ∑ i, f i -/ simp
lemma twoB (o : ON φ) {E : I → I → I → I → ℝ} (h : ∀ a b c d, HI (volume.prod volume) (fun p : Space × Space => φ a p.1*φ b p.1*(φ c p.2*φ d p.2*(1/‖p.1-p.2‖))) (E a b c d)) (i j) (e : j≠i) : HI volume (fun x => 1/‖x i-x j‖*psi φ x^2) (∑ s ∈ GG, (E (s i) (s i) (s j) (s j)-if (sp (s i) ↔ sp (s j)) then E (s i) (s j) (s j) (s i) else 0)) := by
  refine (HI.sum GG fun s a => HI.sum GG fun t b => (pi2 i j e (fun l => o (s l) (t l) (by rw [spG a,spG b])) (h (s i) (t i) (s j) (t j))).mul (sg s*sg t)).c (fun x => ?_) ?_
  --> x : Cf (146 + 2)
  --> ⊢ ∑ i_1 ∈ GG, ∑ i_2 ∈ GG, sg i_1 * sg i_2 * (φ (i_1 i) (x i, x j).1 * φ (i_2 i) (x i, x j).1 * (φ (i_1 j) (x i, x j).2 * φ (i_2 j) (x i, x j).2 * (1 / ‖(x i, x j).1 - (x i, x j).2‖)) * ∏ l, if l = i ∨ l = j then 1 else φ (i_1 l) (x l) * φ (i_2 l) (x l)) = 1 / ‖x i - x j‖ * psi φ x ^ 2
  · rw [psi,sq,Finset.sum_mul_sum]; simp only [Finset.mul_sum]; sc s a; sc t b
    --> s : Pm;  a : s ∈ GG;  t : Pm;  b : t ∈ GG
    --> ⊢ sg s * sg t * (φ (s i) (x i) * φ (t i) (x i) * (φ (s j) (x j) * φ (t j) (x j) * (1 / ‖x i - x j‖)) * ∏ l, if l = i ∨ l = j then 1 else φ (s l) (x l) * φ (t l) (x l)) = 1 / ‖x i - x j‖ * ((sg s * ∏ k, φ (s k) (x k)) * (sg t * ∏ k, φ (t k) (x k)))
    rw [pm,p2 (fun k => φ (s k) (x k)) e,p2 (fun k => φ (t k) (x k)) e]; /-> ⊢ sg s * sg t * (… * ((∏ l, if l = i ∨ l = j then 1 else φ (s l) (x l)) * ∏ l, if l = i ∨ l = j then 1 else φ (t l) (x l))) = 1 / ‖x i - x j‖ * (sg s * (φ (s i) (x i) * φ (s j) (x j) * ∏ l, if l = i ∨ l = j then 1 else φ (s l) (x l)) * (sg t * (φ (t i) (x i) * φ (t j) (x j) * ∏ l, if l = i ∨ l = j then 1 else φ (t l) (x l)))) -/ ring
  --> ⊢ ∑ i_1 ∈ GG, ∑ i_2 ∈ GG, sg i_1 * sg i_2 * (E (i_1 i) (i_2 i) (i_1 j) (i_2 j) * ∏ l, if l = i ∨ l = j then 1 else if i_1 l = i_2 l then 1 else 0) = ∑ s ∈ GG, …
  · sc s a
    --> s : Pm;  a : s ∈ GG
    --> ⊢ ∑ i_1 ∈ GG, sg s * sg i_1 * (E (s i) (i_1 i) (s j) (i_1 j) * ∏ l, if l = i ∨ l = j then 1 else if s l = i_1 l then 1 else 0) = E (s i) (s i) (s j) (s j) - …
    have ne : s*Equiv.swap i j≠s := by simp [e.symm]
    have m : s*Equiv.swap i j∈GG ↔ (sp (s i) ↔ sp (s j)) := by
      rw [spG a,spG a,mG,Gp.mul_mem_cancel_left (mG.1 a)]
      --> ⊢ Equiv.swap i j ∈ Gp ↔ (sp i ↔ sp j)
      exact ⟨fun h => by simpa using h j,swG⟩
    trans ∑ t ∈ GG, ((if t=s then E (s i) (s i) (s j) (s j) else 0)-if t=s*Equiv.swap i j then E (s i) (s j) (s j) (s i) else 0)
    swap
    --> ⊢ ∑ t ∈ GG, ((if t = s then E (s i) (s i) (s j) (s j) else 0) - if t = s * Equiv.swap i j then E (s i) (s j) (s j) (s i) else 0) = …
    · simp only [Finset.sum_sub_distrib,Finset.sum_ite_eq',a,m,if_true]
    --> ⊢ … = ∑ t ∈ GG, ((if t = s then E (s i) (s i) (s j) (s j) else 0) - if t = s * Equiv.swap i j then E (s i) (s j) (s j) (s i) else 0)
    sc t b
    --> t : Pm;  b : t ∈ GG
    --> ⊢ sg s * sg t * (E (s i) (t i) (s j) (t j) * ∏ l, if l = i ∨ l = j then 1 else if s l = t l then 1 else 0) = … - …
    by_cases c : t=s
    --> c : t = s
    · rw [c,if_neg ne.symm]; /-> ⊢ sg s * sg s * (E (s i) (s i) (s j) (s j) * ∏ l, if l = i ∨ l = j then 1 else if s l = s l then 1 else 0) = (if s = s then E (s i) (s i) (s j) (s j) else 0) - 0 -/ simp [sg2]
    --> c : ¬t = s
    by_cases d : t=s*Equiv.swap i j
    --> d : t = s * Equiv.swap i j
    · rw [if_neg c,if_pos d,d,Finset.prod_eq_one,sgs s e.symm]
      --> ⊢ sg s * -sg s * (E (s i) ((s * Equiv.swap i j) i) (s j) ((s * Equiv.swap i j) j) * 1) = 0 - E (s i) (s j) (s j) (s i)
      · simp [sg2]
      --> ⊢ ∀ x ∈ Finset.univ, (if x = i ∨ x = j then 1 else if s x = (s * Equiv.swap i j) x then 1 else 0) = 1
      intro l _; simp only [Equiv.Perm.mul_apply]; clear * -; /-> l : Fin (146 + 2)  ⊢ (if l = i ∨ l = j then 1 else if s l = s ((Equiv.swap i j) l) then 1 else 0) = 1 -/ grind
    --> d : ¬t = s * Equiv.swap i j
    obtain ⟨l,u⟩ := not_forall.1 (mt (two (s := s) (t := t) (i := i) (j := j)) (by simp [c,d]))
    --> l : I;  u : ¬(¬(l = i ∨ l = j) → s l = t l)
    rw [Classical.not_imp] at u
    --> u : ¬(l = i ∨ l = j) ∧ ¬s l = t l
    rw [Finset.prod_eq_zero (Finset.mem_univ l) (by rw [if_neg u.1,if_neg u.2])]; /-> ⊢ sg s * sg t * (E (s i) (t i) (s j) (t j) * 0) = … -/ simp [c,d]
lemma cnt2 (f : I → I → ℝ) (h : ∀ i j, f i j=f j i) (z : ∀ i, f i i=0) : ∑ i, ∑ j ∈ Finset.Iio i, ∑ s ∈ GG, f (s i) (s j) = GG.card*((∑ i, ∑ j, f i j)/2) := by
  simp only [Finset.sum_comm (t := GG)]
  --> ⊢ ∑ y ∈ GG, ∑ x, ∑ x_1 < x, f (y x) (y x_1) = ↑GG.card * ((∑ i, ∑ j, f i j) / 2)
  rw [← nsmul_eq_mul,← Finset.sum_const]; sc s a
  --> s : Pm;  a : s ∈ GG  ⊢ ∑ x, ∑ x_1 < x, f (s x) (s x_1) = (∑ i, ∑ j, f i j) / 2
  have := tri (fun i j => f (s i) (s j)) fun i j => h _ _
  --> this : ∑ i, ∑ j, f (s i) (s j) = 2 * ∑ i, ∑ j < i, f (s i) (s j) + ∑ i, f (s i) (s i)
  simp only [z,Finset.sum_const_zero,fun i => Equiv.sum_comp s (f i)] at this
  --> this : ∑ x, ∑ i, f (s x) i = 2 * ∑ i, ∑ j < i, f (s i) (s j) + 0
  rw [Equiv.sum_comp s (fun i => ∑ j, f i j)] at this; /-> this : ∑ i, ∑ j, f i j = 2 * ∑ i, ∑ j < i, f (s i) (s j) + 0 -/ linarith
lemma der (h : ∀ i, Differentiable ℝ (φ i)) (x i v) : fderiv ℝ (psi φ) x (Pi.single i v) = am φ (fun a y => fderiv ℝ (φ a) y v) i x := by
  have d (a k : I) : HasFDerivAt (fun x : Cf 148 => φ a (x k)) ((fderiv ℝ (φ a) (x k)).comp (ContinuousLinearMap.proj k)) x := (h a (x k)).hasFDerivAt.comp x (hasFDerivAt_apply k x)
  have := HasFDerivAt.fun_sum (u := GG) fun s _ => (HasFDerivAt.finset_prod (u := Finset.univ) fun k _ => d (s k) k).const_mul (sg s)
  --> this : HasFDerivAt (fun y => ∑ i ∈ GG, sg i * ∏ i_1, φ (i i_1) (y i_1)) (∑ i ∈ GG, sg i • ∑ i_1, (∏ j ∈ Finset.univ.erase i_1, φ (i j) (x j)) • fderiv ℝ (φ (i i_1)) (x i_1) ∘SL ContinuousLinearMap.proj i_1) x
  unfold psi am; rw [this.fderiv]
  --> ⊢ (∑ i ∈ GG, sg i • ∑ i_1, (∏ j ∈ Finset.univ.erase i_1, φ (i j) (x j)) • fderiv ℝ (φ (i i_1)) (x i_1) ∘SL ContinuousLinearMap.proj i_1) (Pi.single i v) = ∑ s ∈ GG, sg s * ((fun a y => (fderiv ℝ (φ a) y) v) (s i) (x i) * ∏ l, if l = i then 1 else φ (s l) (x l))
  simp only [ContinuousLinearMap.sum_apply,ContinuousLinearMap.smul_apply]
  --> ⊢ ∑ x_1 ∈ GG, sg x_1 • ∑ x_2, (∏ j ∈ Finset.univ.erase x_2, φ (x_1 j) (x j)) • (fderiv ℝ (φ (x_1 x_2)) (x x_2) ∘SL ContinuousLinearMap.proj x_2) (Pi.single i v) = ∑ x_1 ∈ GG, sg x_1 * ((fderiv ℝ (φ (x_1 i)) (x i)) v * ∏ l, if l = i then 1 else φ (x_1 l) (x l))
  sc s a
  --> s : Pm;  a : s ∈ GG
  --> ⊢ sg s • ∑ x_1, (∏ j ∈ Finset.univ.erase x_1, φ (s j) (x j)) • (fderiv ℝ (φ (s x_1)) (x x_1) ∘SL ContinuousLinearMap.proj x_1) (Pi.single i v) = sg s * ((fderiv ℝ (φ (s i)) (x i)) v * ∏ l, if l = i then 1 else φ (s l) (x l))
  rw [Finset.sum_eq_single_of_mem i (Finset.mem_univ _) (fun k _ e => by simp [e]),pe]; /-> ⊢ sg s • (∏ j ∈ Finset.univ.erase i, φ (s j) (x j)) • (fderiv ℝ (φ (s i)) (x i) ∘SL ContinuousLinearMap.proj i) (Pi.single i v) = sg s * ((fderiv ℝ (φ (s i)) (x i)) v * ∏ l ∈ Finset.univ.erase i, φ (s l) (x l)) -/ simp [mul_comm]
end SL
open Filter Topology in
lemma cutoff {n} (V ψ : Cf n → ℝ) (q : ℝ) (d : ContDiff ℝ (⊤:ℕ∞) ψ) (p : Pauli 74 ψ) (i0 : Integrable fun x => ψ x^2) (iv : Integrable fun x => V x*ψ x^2)
    (ik : ∀ i k, Integrable fun x => fderiv ℝ ψ x (Pi.single i (ee k))^2)
    (H : ∀ f : Cf n → ℝ, ContDiff ℝ (⊤:ℕ∞) f → HasCompactSupport f → Pauli 74 f → ∫ x, f x^2=1 → q ≤ ∫ x, kinetic (fun _ => 1) f x+V x*f x^2) (z : 0<∫ x, ψ x^2) :
    q*∫ x, ψ x^2 ≤ ∫ x, kinetic (fun _ => 1) ψ x+V x*ψ x^2 := by
  have H' (f : Cf n → ℝ) (a : ContDiff ℝ (⊤:ℕ∞) f) (b : HasCompactSupport f) (c : Pauli 74 f) (z : 0<∫ x, f x^2) : q*∫ x, f x^2 ≤ ∫ x, kinetic (fun _ => 1) f x+V x*f x^2 := by
    obtain ⟨t,ht⟩ : ∃ t : ℝ, t^2=(∫ x, f x^2)⁻¹ := ⟨_,sq_sqrt (inv_pos.2 z).le⟩
    have := H (fun x => t*f x) (by fun_prop) b.mul_left (fun i j u v x => by simp [c i j u v x]) (by simp only [mul_pow,integral_const_mul,ht,inv_mul_cancel₀ z.ne'])
    --> this : q ≤ ∫ (x : Fin n → Space), kinetic (fun x => 1) (fun x => t * f x) x + V x * (t * f x) ^ 2
    rw [← le_inv_mul_iff₀' z,← ht,← integral_const_mul]
    --> ⊢ q ≤ ∫ (a : Fin n → Space), t ^ 2 * (kinetic (fun x => 1) f a + V a * f a ^ 2)
    refine this.trans_eq ?_; congr 1; ext x
    --> x : Fin n → Space
    --> ⊢ kinetic (fun x => 1) (fun x => t * f x) x + V x * (t * f x) ^ 2 = t ^ 2 * (kinetic (fun x => 1) f x + V x * f x ^ 2)
    simp [kinetic,fderiv_const_mul (a.differentiable (by simp) x),mul_pow,mul_div_assoc,← Finset.mul_sum]; /-> ⊢ t ^ 2 * ∑ i, ∑ i_1, (fderiv ℝ f x) (Pi.single i (EuclideanSpace.single i_1 1)) ^ 2 / 2 + V x * (t ^ 2 * f x ^ 2) = t ^ 2 * (∑ x_1, ∑ x_2, (fderiv ℝ f x) (Pi.single x_1 (EuclideanSpace.single x_2 1)) ^ 2 / 2 + V x * f x ^ 2) -/ ring
  --> H' : ∀ (f : Cf n → ℝ), ContDiff ℝ (↑⊤) f → HasCompactSupport f → Pauli 74 f → 0 < ∫ (x : Cf n), f x ^ 2 → q * ∫ (x : Cf n), f x ^ 2 ≤ ∫ (x : Fin n → Space), kinetic (fun x => 1) f x + V x * f x ^ 2
  obtain ⟨c,cd,cs,c1,cp⟩ : ∃ c : Cf n → ℝ, ContDiff ℝ (⊤:ℕ∞) c ∧ HasCompactSupport c ∧ c 0=1 ∧ ∀ (s : Equiv.Perm (Fin n)) x, c (x ∘ s)=c x := by
    let b : ContDiffBump (0:Space) := ⟨1,2,one_pos,one_lt_two⟩
    refine ⟨fun x => ∏ i, b (x i),contDiff_prod fun i _ => b.contDiff.comp (by fun_prop),?_,Finset.prod_eq_one fun i _ => b.one_of_mem_closedBall (by simp [b]),fun s x => Equiv.prod_comp s (fun i => b (x i))⟩
    --> ⊢ HasCompactSupport fun x => ∏ i, ↑b (x i)
    refine .intro (isCompact_univ_pi fun _ => b.hasCompactSupport) fun x h => ?_
    --> x : Cf n;  h : x ∉ Set.univ.pi fun x => tsupport ↑b  ⊢ ∏ i, ↑b (x i) = 0
    obtain ⟨i,h⟩ := not_forall.1 (mt Set.mem_univ_pi.2 h)
    --> i : Fin n;  h : x i ∉ tsupport ↑b
    exact Finset.prod_eq_zero (Finset.mem_univ i) (image_eq_zero_of_notMem_tsupport h)
  let P (F : ℝ → Cf n → ℝ) := ∃ v : ℝ → ℝ, Continuous v ∧ ∀ e, HI volume (F e) (v e)
  have B (s : ℝ → ℝ) (hs : Continuous s) (b f : Cf n → ℝ) (bc : Continuous b) (bs : HasCompactSupport b) (i : Integrable f) : P fun e x => s e*(b (e•x)*f x) := by
    obtain ⟨C,h⟩ := bc.bounded_above_of_compact_support bs
    --> C : ℝ;  h : ∀ (x : Cf n), ‖b x‖ ≤ C
    have j (e : ℝ) : Integrable fun x => b (e•x)*f x := i.bdd_mul (Continuous.aestronglyMeasurable (by fun_prop)) (.of_forall fun x => h _)
    exact ⟨_,hs.mul (continuous_of_dominated (bound := fun x => C*‖f x‖) (fun e => (j e).1) (fun e => .of_forall fun x => by rw [norm_mul]; gcongr; exact h _) (i.norm.const_mul C) (.of_forall fun x => by fun_prop)),fun e => (hi (j e)).mul _⟩
  have A {f g} (a : P f) (b : P g) : P fun e x => f e x+g e x := by
    obtain ⟨v,a,b'⟩ := a; obtain ⟨w,c,d⟩ := b; /-> cd : ContDiff ℝ (↑⊤) c✝;  cs : HasCompactSupport c✝;  c1 : c✝ 0 = 1;  cp : ∀ (s : Equiv.Perm (Fin n)) (x : Fin n → Space), c✝ (x ∘ ⇑s) = c✝ x;  v : ℝ → ℝ;  a : Continuous v;  b' : ∀ (e : ℝ), HI volume (f e) (v e);  w : ℝ → ℝ;  c : Continuous w;  d : ∀ (e : ℝ), HI volume (g e) (w e) -/ exact ⟨_,a.add c,fun e => (b' e).add (d e)⟩
  have S {m} {f : Fin m → _} (a : ∀ i, P (f i)) : P fun e x => ∑ i, f i e x := by
    choose v a b using a; /-> v : Fin m → ℝ → ℝ;  a : ∀ (i : Fin m), Continuous (v i);  b : ∀ (i : Fin m) (e : ℝ), HI volume (f i e) (v i e) -/ exact ⟨_,continuous_finset_sum _ fun i _ => a i,fun e => HI.sum _ fun i _ => b i e⟩
  have cc := cd.continuous
  --> cc : Continuous c
  have D (e : ℝ) (x v) : fderiv ℝ (fun x => c (e•x)*ψ x) x v = c (e•x)*fderiv ℝ ψ x v+e*fderiv ℝ c (e•x) v*ψ x := by
    have : HasFDerivAt (fun x => c (e•x)*ψ x) _ x := ((cd.differentiable (by simp) (e•x)).hasFDerivAt.comp x ((hasFDerivAt_id x).const_smul e)).mul (d.differentiable (by simp) x).hasFDerivAt
    --> this : HasFDerivAt (fun x => c (e • x) * ψ x) ((c ∘ HSMul.hSMul e) x • fderiv ℝ ψ x + ψ x • fderiv ℝ c (e • x) ∘SL (e • ContinuousLinearMap.id ℝ (Cf n))) x
    rw [this.fderiv]; simp; /-> ⊢ ψ x * (e * (fderiv ℝ c (e • x)) v) = e * (fderiv ℝ c (e • x)) v * ψ x -/ ring
  have B0 f := B (fun _ => 1) continuous_const (fun x => c x*c x) f (by fun_prop) cs.mul_left
  --> B0 : ∀ (f : Cf n → ℝ), Integrable f volume → P fun e x => 1 * (c (e • x) * c (e • x) * f x)
  obtain ⟨N,Nc,Ne⟩ : P fun e x => (c (e•x)*ψ x)^2 := by convert B0 _ i0 using 3; /-> x✝ : Cf n  ⊢ (c (x✝¹ • x✝) * ψ x✝) ^ 2 = 1 * (c (x✝¹ • x✝) * c (x✝¹ • x✝) * ψ x✝ ^ 2) -/ ring
  obtain ⟨E,Ec,Ee⟩ : P fun e x => kinetic (fun _ => 1) (fun x => c (e•x)*ψ x) x+V x*(c (e•x)*ψ x)^2 := by
    refine A (S fun i => S fun k => ?_) (by convert B0 _ iv using 1; ext e x; /-> e : ℝ;  x : Cf n  ⊢ V x * (c (e • x) * ψ x) ^ 2 = 1 * (c (e • x) * c (e • x) * (V x * ψ x ^ 2)) -/ ring)
    --> i : Fin n;  k : Fin 3
    --> ⊢ P fun e x => (fderiv ℝ (fun x => c (e • x) * ψ x) x) (Pi.single i (EuclideanSpace.single k 1)) ^ 2 / (2 * (fun x => 1) i)
    let v : Cf n := Pi.single i (ee k)
    have k1 := cd.continuous_fderiv (by simp)
    --> k1 : Continuous (fderiv ℝ c)
    have k2 := d.continuous_fderiv (by simp)
    --> k2 : Continuous (fderiv ℝ ψ)
    have k3 := cs.fderiv_apply ℝ v
    --> k3 : HasCompactSupport fun x => (fderiv ℝ c x) v
    have j : Integrable fun x => fderiv ℝ ψ x v*ψ x := ((memLp_two_iff_integrable_sq (Continuous.aestronglyMeasurable (by fun_prop))).2 (ik i k)).integrable_mul ((memLp_two_iff_integrable_sq d.continuous.aestronglyMeasurable).2 i0)
    convert A (B0 _ ((ik i k).div_const 2)) (A (B id continuous_id (fun x => c x*fderiv ℝ c x v) _ (by fun_prop) k3.mul_left j) (B (fun e => e^2/2) (by fun_prop) (fun x => fderiv ℝ c x v*fderiv ℝ c x v) _ (by fun_prop) k3.mul_left i0)) using 1
    --> ⊢ (fun e x => …) = fun e x => 1 * (c (e • x) * c (e • x) * ((fderiv ℝ ψ x) (Pi.single i (ee k)) ^ 2 / 2)) + (id e * (c (e • x) * (fderiv ℝ c (e • x)) v * ((fderiv ℝ ψ x) v * ψ x)) + e ^ 2 / 2 * ((fderiv ℝ c (e • x)) v * (fderiv ℝ c (e • x)) v * ψ x ^ 2))
    ext e x; simp only [D,v,id,ee]; /-> e : ℝ;  x : Cf n  ⊢ (long) -/ ring
  --> E : ℝ → ℝ;  Ec : Continuous E
  --> Ee : ∀ (e : ℝ), HI volume ((fun e x => kinetic (fun x => 1) (fun x => c (e • x) * ψ x) x + V x * (c (e • x) * ψ x) ^ 2) e) (E e)
  have n0 := (Ne 0).2; have e0 := (Ee 0).2
  --> n0 : ∫ (x : Cf n), (fun e x => (c (e • x) * ψ x) ^ 2) 0 x = N 0
  --> e0 : ∫ (x : Cf n), (fun e x => kinetic (fun x => 1) (fun x => c (e • x) * ψ x) x + V x * (c (e • x) * ψ x) ^ 2) 0 x = E 0
  simp only [zero_smul,c1,one_mul] at n0 e0
  --> n0 : ∫ (x : Cf n), ψ x ^ 2 = N 0
  --> e0 : ∫ (x : Cf n), kinetic (fun x => 1) (fun x => ψ x) x + V x * ψ x ^ 2 = E 0
  rw [n0] at z ⊢; rw [e0]
  --> z : 0 < N 0  ⊢ q * N 0 ≤ E 0
  refine le_of_tendsto_of_tendsto (b := 𝓝[≠] (0:ℝ)) (((Nc.tendsto 0).const_mul q).mono_left nhdsWithin_le_nhds) ((Ec.tendsto 0).mono_left nhdsWithin_le_nhds) ?_
  --> ⊢ (fun x => q * N x) ≤ᶠ[𝓝[≠] 0] E
  filter_upwards [self_mem_nhdsWithin,((Nc.tendsto 0).eventually (lt_mem_nhds z)).filter_mono nhdsWithin_le_nhds] with e a b
  --> e : ℝ;  a : e ∈ {0}ᶜ;  b : 0 < N e  ⊢ q * N e ≤ E e
  rw [← (Ne e).2] at b ⊢; rw [← (Ee e).2]
  --> b : 0 < ∫ (x : Cf n), (fun e x => (c (e • x) * ψ x) ^ 2) e x
  --> ⊢ q * ∫ (x : Cf n), (fun e x => (c (e • x) * ψ x) ^ 2) e x ≤ ∫ (x : Cf n), (fun e x => kinetic (fun x => 1) (fun x => c (e • x) * ψ x) x + V x * (c (e • x) * ψ x) ^ 2) e x
  refine H' _ (by fun_prop) (cs.comp_smul a).mul_right (fun i j u v x => ?_) b
  --> i j : Fin n;  u : i ≠ j;  v : ↑i < 74 ↔ ↑j < 74;  x : Fin n → Space
  --> ⊢ c (e • x ∘ ⇑(Equiv.swap i j)) * ψ (x ∘ ⇑(Equiv.swap i j)) = -(c (e • x) * ψ x)
  show c ((e•x) ∘ Equiv.swap i j)*_ = _
  --> ⊢ c ((e • x) ∘ ⇑(Equiv.swap i j)) * ψ (x ∘ ⇑(Equiv.swap i j)) = -(c (e • x) * ψ x)
  rw [cp,p i j u v]; /-> ⊢ c (e • x) * -ψ x = -(c (e • x) * ψ x) -/ ring
end
noncomputable section
open MeasureTheory Real Numerics
open Finset (range)
open Set (Ioi Ioc Icc Ioo)
abbrev Sp := Metric.sphere (0:Space) 1
abbrev sm : Measure Sp := (volume : Measure Space).toSphere
lemma ci (f : Sp → ℝ) (h : Continuous f := by fun_prop) : HI sm f (∫ x, f x ∂sm) := hi (h.integrable_of_hasCompactSupport (.of_compactSpace _))
lemma spn (x : Sp) : x.1 0^2+x.1 1^2+x.1 2^2=1 := by rw [← nsq]; simp
lemma parC {f : ℝ → Sp → ℝ} (h : Continuous fun p : ℝ × Sp => f p.1 p.2) : Continuous fun r => ∫ x, f r x ∂sm := by
  simpa using continuous_parametric_integral_of_continuous (μ := sm) (f := f) h isCompact_univ
lemma parD {f g : ℝ → Sp → ℝ} (d : ∀ x r, HasDerivAt (f · x) (g r x) r) (h : ∀ r, Continuous (f r)) (k : Continuous fun p : ℝ × Sp => g p.1 p.2) (r) : HasDerivAt (fun r => ∫ x, f r x ∂sm) (∫ x, g r x ∂sm) r := by
  obtain ⟨C,b⟩ := ((isCompact_closedBall r 1).prod isCompact_univ).exists_bound_of_continuousOn k.continuousOn
  --> C : ℝ;  b : ∀ x ∈ Metric.closedBall r 1 ×ˢ Set.univ, ‖g x.1 x.2‖ ≤ C
  exact (hasDerivAt_integral_of_dominated_loc_of_deriv_le (F' := g) (bound := fun _ => C) (Metric.closedBall_mem_nhds r one_pos) (.of_forall fun r => (h r).aestronglyMeasurable) (ci _ (h r)).1 (k.comp (Continuous.prodMk_right r)).aestronglyMeasurable (.of_forall fun x t a => b (t,x) ⟨a,trivial⟩) (integrable_const C) (.of_forall fun x t _ => d x t)).2
open Pointwise in
lemma rotI (e : Space ≃ₗᵢ[ℝ] Space) (f : Space → ℝ) (h : Continuous f) : ∫ x, f (e x.1) ∂sm = ∫ x, f x.1 ∂sm := …  -- left out, as it's proved elsewhere
def JJ (k : Fin 3) : Space →L[ℝ] Space := (EuclideanSpace.proj k : Space →L[ℝ] ℝ).smulRight (ee (k+1))-(EuclideanSpace.proj (k+1) : Space →L[ℝ] ℝ).smulRight (ee k)
def Sm : Subalgebra ℝ (Space → ℝ) where
  carrier := {f | ContDiff ℝ (⊤:ℕ∞) f}
  mul_mem' := fun {f g} (a : ContDiff ℝ (⊤:ℕ∞) f) (b : ContDiff ℝ (⊤:ℕ∞) g) => a.mul b
  add_mem' := fun {f g} (a : ContDiff ℝ (⊤:ℕ∞) f) (b : ContDiff ℝ (⊤:ℕ∞) g) => a.add b
  algebraMap_mem' := fun c => (contDiff_const : ContDiff ℝ (⊤:ℕ∞) fun _ : Space => c)
lemma smS (f : Sm) : ContDiff ℝ (⊤:ℕ∞) f.1 := f.2
@[fun_prop] lemma smC (f : Sm) : Continuous f.1 := (smS f).continuous
lemma smD (f : Sm) (x) : DifferentiableAt ℝ f.1 x := (smS f).differentiable (by simp) x
def LL (k : Fin 3) : Sm →ₗ[ℝ] Sm where
  toFun f := ⟨fun x => fderiv ℝ f.1 x (JJ k x),ContDiff.clm_apply ((smS f).fderiv_right (m := (⊤:ℕ∞)) (by simp)) (JJ k).contDiff⟩
  map_add' f g := by ext x; /-> x : Space  ⊢ ↑⟨fun x => (fderiv ℝ (↑(f + g)) x) ((JJ k) x), ⋯⟩ x = ↑(⟨fun x => (fderiv ℝ (↑f) x) ((JJ k) x), ⋯⟩ + ⟨fun x => (fderiv ℝ (↑g) x) ((JJ k) x), ⋯⟩) x -/ simp [fderiv_add (smD f x) (smD g x)]
  map_smul' c f := by ext x; /-> x : Space  ⊢ ↑⟨fun x => (fderiv ℝ (↑(c • f)) x) ((JJ k) x), ⋯⟩ x = ↑((RingHom.id ℝ) c • ⟨fun x => (fderiv ℝ (↑f) x) ((JJ k) x), ⋯⟩) x -/ simp [fderiv_const_smul (smD f x)]
lemma LLe (k f x) : (LL k f).1 x=fderiv ℝ f.1 x (JJ k x) := rfl
lemma LLm (k) (f g : Sm) : LL k (f*g)=f*LL k g+g*LL k f := by ext x; /-> x : Space  ⊢ ↑((LL k) (f * g)) x = ↑(f * (LL k) g + g * (LL k) f) x -/ simp [LLe,fderiv_mul (smD f x) (smD g x)]
lemma LL1 (k) : LL k 1=0 := by ext x; /-> x : Space  ⊢ ↑((LL k) 1) x = ↑0 x -/ simp [LLe]
lemma sI (f : Sm) : HI sm (fun x => f.1 x.1) (∫ x, f.1 x.1 ∂sm) := ci _ ((smC f).comp continuous_subtype_val)
def II : Sm →ₗ[ℝ] ℝ where
  toFun f := ∫ x, f.1 x.1 ∂sm
  map_add' f g := ((sI f).add (sI g)).2
  map_smul' c f := ((sI f).mul c).2
lemma IIe (f) : II f=∫ x, f.1 x.1 ∂sm := rfl
lemma IL (k f) : II (LL k f)=0 := by
  obtain ⟨f,hf : ContDiff ℝ (⊤:ℕ∞) f⟩ := f
  --> f : Space → ℝ;  hf : ContDiff ℝ (↑⊤) f  ⊢ II ((LL k) ⟨f, hf⟩) = 0
  have c := hf.continuous; have c' := hf.continuous_fderiv (by simp)
  --> c : Continuous f;  c' : Continuous (fderiv ℝ f)
  let R (t : ℝ) (x : Space) := x+sin t•JJ k x+(1-cos t)•JJ k (JJ k x)
  have e t : ∫ x, f (R t x.1) ∂sm = ∫ x, f x.1 ∂sm := by
    refine rotI (LinearIsometry.toLinearIsometryEquiv ⟨(ContinuousLinearMap.id ℝ Space+sin t•JJ k+(1-cos t)•(JJ k).comp (JJ k)).toLinearMap,fun x => ?_⟩ rfl) f c
    --> x : Space  ⊢ ‖↑(ContinuousLinearMap.id ℝ Space + sin t • JJ k + (1 - cos t) • JJ k ∘SL JJ k) x‖ = ‖x‖
    rw [← sq_eq_sq₀ (norm_nonneg _) (norm_nonneg _),nsq,nsq]
    --> ⊢ (… x).ofLp 0 ^ 2 + (↑(ContinuousLinearMap.id ℝ Space + sin t • JJ k + (1 - cos t) • JJ k ∘SL JJ k) x).ofLp 1 ^ 2 + (↑(ContinuousLinearMap.id ℝ Space + sin t • JJ k + (1 - cos t) • JJ k ∘SL JJ k) x).ofLp 2 ^ 2 = x.ofLp 0 ^ 2 + x.ofLp 1 ^ 2 + x.ofLp 2 ^ 2
    have := sin_sq_add_cos_sq t
    --> this : sin t ^ 2 + cos t ^ 2 = 1
    fin_cases k <;> simp [JJ] <;> grind
  have := parD (f := fun t x => f (R t x.1)) (g := fun t x => fderiv ℝ f (R t x.1) (cos t•JJ k x.1+(- -sin t)•JJ k (JJ k x.1))) (fun x t => (hf.differentiable (by simp) _).hasFDerivAt.comp_hasDerivAt t ((((hasDerivAt_sin t).smul_const _).const_add _).add (((hasDerivAt_cos t).const_sub 1).smul_const _))) (by fun_prop) (by fun_prop) 0
  --> this : HasDerivAt (fun r => ∫ (x : ↑Sp), f (R r ↑x) ∂sm) (∫ (x : ↑Sp), (fderiv ℝ f (R 0 ↑x)) (cos 0 • (JJ k) ↑x + - -sin 0 • (JJ k) ((JJ k) ↑x)) ∂sm) 0
  simp only [e] at this
  --> this : HasDerivAt (fun r => ∫ (x : ↑Sp), f ↑x ∂sm) … 0
  simpa [R,IIe,LLe] using this.unique (hasDerivAt_const _ _)
def AA : Sm →ₗ[ℝ] Sm := -∑ k, (LL k).comp (LL k)
lemma AAe (f) : AA f= -∑ k, LL k (LL k f) := by simp [AA]
lemma IA (f g) : II (f*AA g)=∑ k, II (LL k f*LL k g) := by
  rw [AAe,show ∀ u : Sm, f * -u= -(f*u) from fun u => by ring,map_neg,Finset.mul_sum,map_sum,← Finset.sum_neg_distrib]; sc k h
  --> k : Fin 3;  h : k ∈ Finset.univ  ⊢ -II (f * (LL k) ((LL k) g)) = II ((LL k) f * (LL k) g)
  have := IL k (f*LL k g); rw [LLm,map_add,mul_comm (LL k g)] at this; /-> this : II (f * (LL k) ((LL k) g)) + II ((LL k) f * (LL k) g) = 0 -/ linarith
lemma IAs (f g) : II (f*AA g)=II (g*AA f) := by rw [IA,IA]; /-> ⊢ ∑ k, II ((LL k) f * (LL k) g) = ∑ k, II ((LL k) g * (LL k) f) -/ simp only [mul_comm]
def xx (j : Fin 3) : Sm := ⟨fun x => x j,(EuclideanSpace.proj j : Space →L[ℝ] ℝ).contDiff (n := (⊤:ℕ∞))⟩
lemma LLx (k j) : LL k (xx j)=(if j=k+1 then xx k else 0)-(if j=k then xx (k+1) else 0) := by
  ext x; rw [LLe]; erw [(EuclideanSpace.proj j : Space →L[ℝ] ℝ).fderiv]
  --> x : Space
  --> ⊢ (EuclideanSpace.proj j) ((JJ k) x) = ↑((if j = k + 1 then xx k else 0) - if j = k then xx (k + 1) else 0) x
  fin_cases k <;> fin_cases j <;> simp [JJ,xx]
lemma LLp (k) (f : Sm) (n : ℕ) : LL k (f^n)=(n:ℝ)•(f^(n-1)*LL k f) := by
  ext x; /-> x : Space  ⊢ ↑((LL k) (f ^ n)) x = ↑(↑n • (f ^ (n - 1) * (LL k) f)) x -/ simp [LLe,fderiv_pow n (smD f x),mul_assoc]
def mon (a b c : ℕ) := xx 0^a*xx 1^b*xx 2^c
lemma Amon (a b c : ℕ) : AA (mon a b c)=(((a+b+c:ℕ):ℝ)*((a+b+c:ℕ)+1))•mon a b c-(xx 0^2+xx 1^2+xx 2^2)*(((a:ℝ)*(a-1:ℕ))•mon (a-1-1) b c+((b:ℝ)*(b-1:ℕ))•mon a (b-1-1) c+((c:ℝ)*(c-1:ℕ))•mon a b (c-1-1)) := by
  simp [AAe,Fin.sum_univ_three,mon,LLm,LLp,LLx]
  ext x; simp [xx]
  --> x : Space  ⊢ (long)
  rcases a with _|_|a <;> rcases b with _|_|b <;> rcases c with _|_|c <;> simp only [Nat.add_sub_cancel,Nat.zero_sub] <;> push_cast <;> ring
def res : Sm →ₐ[ℝ] C(Sp,ℝ) where
  toFun f := ⟨fun x => f.1 x.1,(smC f).comp continuous_subtype_val⟩
  map_one' := rfl
  map_zero' := rfl
  map_mul' _ _ := rfl
  map_add' _ _ := rfl
  commutes' _ := rfl
def tl : C(Sp,ℝ) →L[ℝ] Lp ℝ 2 sm := ContinuousMap.toLp 2 sm ℝ
def io : Sm →ₗ[ℝ] Lp ℝ 2 sm := tl.toLinearMap.comp res.toLinearMap
lemma ioI (f g) : inner ℝ (io f) (io g)=II (f*g) := by
  rw [mul_comm]; /-> ⊢ inner ℝ (io f) (io g) = II (g * f) -/ exact ContinuousMap.inner_toLp sm (res f) (res g)
lemma absP {M H : Type} [AddCommGroup M] [Module ℝ M] [NormedAddCommGroup H] [InnerProductSpace ℝ H] (i A : M →ₗ[ℝ] H) (V : ℕ → Submodule ℝ H) (fd : ∀ n, FiniteDimensional ℝ (V n)) (mo : Monotone V)
    (sy : ∀ f g, inner ℝ (i f) (A g)=inner ℝ (i g) (A f)) (po : ∀ f, 0≤ inner ℝ (i f) (A f))
    (tr : ∀ n : ℕ, ∀ p∈V (n+1), ∃ q, i q=p ∧ A q-((n:ℝ)*(n+1))•p∈V n) (k : ℕ) :
    ∀ n≥2, ∀ f, (∀ p∈V n, inner ℝ (i f) p=0) → ∀ p∈V (n+k), 6*(‖i f‖^2-‖i f-p‖^2) ≤ inner ℝ (i f) (A f) := by
  induction k with
  --> ⊢ ∀ n ≥ 2, ∀ (f : M), (∀ p ∈ V n, inner ℝ (i f) p = 0) → ∀ p ∈ V (n + 0), …
  | zero => intro n _ f h p hp; rw [norm_sub_sq_real,h p hp]; /-> n : ℕ;  a✝ : n ≥ 2;  f : M;  h : ∀ p ∈ V n, inner ℝ (i f) p = 0;  p : H;  hp : p ∈ V (n + 0)  ⊢ 6 * (‖i f‖ ^ 2 - (‖i f‖ ^ 2 - 2 * 0 + ‖p‖ ^ 2)) ≤ inner ℝ (i f) (A f) -/ linarith [po f,sq_nonneg ‖p‖]
  | succ k ih =>
    --> ih : ∀ n ≥ 2, ∀ (f : M), (∀ p ∈ V n, inner ℝ (i f) p = 0) → ∀ p ∈ V (n + k), 6 * (‖i f‖ ^ 2 - ‖i f - p‖ ^ 2) ≤ inner ℝ (i f) (A f)
    --> ⊢ ∀ n ≥ 2, ∀ (f : M), (∀ p ∈ V n, inner ℝ (i f) p = 0) → ∀ p ∈ V (n + (k + 1)), …
    intro n hn f h p hp
    --> n : ℕ;  hn : n ≥ 2;  f : M;  h : ∀ p ∈ V n, inner ℝ (i f) p = 0;  p : H;  hp : p ∈ V (n + (k + 1))
    obtain ⟨u,hu,o⟩ : ∃ u∈V (n+1), ∀ p∈V (n+1), inner ℝ (i f-u) p=0 := ⟨(V (n+1)).starProjection (i f),Submodule.starProjection_apply_mem _ _,fun p h => Submodule.starProjection_inner_eq_zero _ _ h⟩
    obtain ⟨q,rfl,r⟩ := tr n u hu
    --> q : M;  hu : i q ∈ V (n + 1);  o : ∀ p ∈ V (n + 1), inner ℝ (i f - i q) p = 0
    --> r : A q - (↑n * (↑n + 1)) • i q ∈ V n
    have a := ih (n+1) (by omega) (f-q) (by simpa using o) (p-i q) (sub_mem (mo (by omega) hp) (mo (by omega) hu))
    --> a : 6 * (‖i (f - q)‖ ^ 2 - ‖i (f - q) - (p - i q)‖ ^ 2) ≤ inner ℝ (i (f - q)) (A (f - q))
    have b := o _ hu; have c := o _ (mo n.le_succ r); have d := h _ r
    --> b : inner ℝ (i f - i q) (i q) = 0;  c : inner ℝ (i f - i q) (A q - (↑n * (↑n + 1)) • i q) = 0
    --> d : inner ℝ (i f) (A q - (↑n * (↑n + 1)) • i q) = 0
    rw [map_sub,map_sub,sub_sub_sub_cancel_right,norm_sub_sq_real (i f) (i q)] at a
    --> a : 6 * (‖i f‖ ^ 2 - 2 * inner ℝ (i f) (i q) + ‖i q‖ ^ 2 - ‖i f - p‖ ^ 2) ≤ inner ℝ (i f - i q) (A f - A q)
    simp only [inner_sub_left,inner_sub_right,inner_smul_right,real_inner_self_eq_norm_sq,sy q f] at a b c d
    --> a : … ≤ inner ℝ (i f) (A f) - inner ℝ (i f) (A q) - (inner ℝ (i f) (A q) - inner ℝ (i q) (A q))
    --> b : inner ℝ (i f) (i q) - ‖i q‖ ^ 2 = 0
    --> c : inner ℝ (i f) (A q) - inner ℝ (i q) (A q) - ↑n * (↑n + 1) * (inner ℝ (i f) (i q) - ‖i q‖ ^ 2) = 0
    --> d : inner ℝ (i f) (A q) - ↑n * (↑n + 1) * inner ℝ (i f) (i q) = 0
    rw [sub_eq_zero.1 b] at a c d
    --> a : 6 * (‖i f‖ ^ 2 - 2 * ‖i q‖ ^ 2 + ‖i q‖ ^ 2 - ‖i f - p‖ ^ 2) ≤ …
    --> c : inner ℝ (i f) (A q) - inner ℝ (i q) (A q) - ↑n * (↑n + 1) * (‖i q‖ ^ 2 - ‖i q‖ ^ 2) = 0
    --> d : inner ℝ (i f) (A q) - ↑n * (↑n + 1) * ‖i q‖ ^ 2 = 0
    have : (2:ℝ)≤n := by exact_mod_cast hn
    have := mul_le_mul_of_nonneg_right (show (6:ℝ)≤n*(n+1) by nlinarith) (sq_nonneg ‖i q‖)
    --> this : 6 * ‖i q‖ ^ 2 ≤ ↑n * (↑n + 1) * ‖i q‖ ^ 2
    linarith
def VV (n : ℕ) := Submodule.span ℝ ((fun p : ℕ×ℕ×ℕ => io (mon p.1 p.2.1 p.2.2)) '' {p | p.1+p.2.1+p.2.2<n})
lemma VVm {a b c n} (h : a+b+c<n) : io (mon a b c)∈VV n := Submodule.subset_span ⟨(a,b,c),h,rfl⟩
lemma VVo : Monotone VV := fun _ _ h => Submodule.span_mono (Set.image_mono fun _ k => lt_of_lt_of_le k h)
lemma VVt (n : ℕ) (p) (h : p∈VV (n+1)) : ∃ q, io q=p ∧ io (AA q)-((n:ℝ)*(n+1))•p∈VV n := by
  induction h using Submodule.span_induction with
  --> ⊢ ∃ q, io q = 0 ∧ io (AA q) - (↑n * (↑n + 1)) • 0 ∈ VV n
  | zero => exact ⟨0,by simp⟩
  | add x y _ _ a b =>
    --> x y : ↥(Lp ℝ 2 sm)
    --> hx✝ : x ∈ Submodule.span ℝ ((fun p => io (mon p.1 p.2.1 p.2.2)) '' {p | p.1 + p.2.1 + p.2.2 < n + 1})
    --> hy✝ : y ∈ Submodule.span ℝ ((fun p => io (mon p.1 p.2.1 p.2.2)) '' {p | p.1 + p.2.1 + p.2.2 < n + 1})
    --> a : ∃ q, io q = x ∧ io (AA q) - (↑n * (↑n + 1)) • x ∈ VV n
    --> b : ∃ q, io q = y ∧ io (AA q) - (↑n * (↑n + 1)) • y ∈ VV n
    --> ⊢ ∃ q, io q = x + y ∧ io (AA q) - (↑n * (↑n + 1)) • (x + y) ∈ VV n
    obtain ⟨f,rfl,a⟩ := a; obtain ⟨g,rfl,b⟩ := b
    --> f : ↥Sm
    --> hx✝ : io f ∈ Submodule.span ℝ ((fun p => io (mon p.1 p.2.1 p.2.2)) '' {p | p.1 + p.2.1 + p.2.2 < n + 1})
    --> a : io (AA f) - (↑n * (↑n + 1)) • io f ∈ VV n;  g : ↥Sm
    --> hy✝ : io g ∈ Submodule.span ℝ ((fun p => io (mon p.1 p.2.1 p.2.2)) '' {p | p.1 + p.2.1 + p.2.2 < n + 1})
    --> b : io (AA g) - (↑n * (↑n + 1)) • io g ∈ VV n
    --> ⊢ ∃ q, io q = io f + io g ∧ io (AA q) - (↑n * (↑n + 1)) • (io f + io g) ∈ VV n
    refine ⟨f+g,by simp,?_⟩; convert add_mem a b using 1; simp only [map_add]; /-> ⊢ io (AA f) + io (AA g) - (↑n * (↑n + 1)) • (io f + io g) = io (AA f) - (↑n * (↑n + 1)) • io f + (io (AA g) - (↑n * (↑n + 1)) • io g) -/ module
  | smul c x _ a =>
    --> c : ℝ;  x : ↥(Lp ℝ 2 sm)
    --> hx✝ : x ∈ Submodule.span ℝ ((fun p => io (mon p.1 p.2.1 p.2.2)) '' {p | p.1 + p.2.1 + p.2.2 < n + 1})
    --> a : ∃ q, io q = x ∧ io (AA q) - (↑n * (↑n + 1)) • x ∈ VV n
    --> ⊢ ∃ q, io q = c • x ∧ io (AA q) - (↑n * (↑n + 1)) • c • x ∈ VV n
    obtain ⟨f,rfl,a⟩ := a
    --> f : ↥Sm
    --> hx✝ : io f ∈ Submodule.span ℝ ((fun p => io (mon p.1 p.2.1 p.2.2)) '' {p | p.1 + p.2.1 + p.2.2 < n + 1})
    --> a : io (AA f) - (↑n * (↑n + 1)) • io f ∈ VV n
    --> ⊢ ∃ q, io q = c • io f ∧ io (AA q) - (↑n * (↑n + 1)) • c • io f ∈ VV n
    refine ⟨c•f,by simp,?_⟩; convert (VV n).smul_mem c a using 1; simp only [map_smul]; /-> ⊢ c • io (AA f) - (↑n * (↑n + 1)) • c • io f = c • (io (AA f) - (↑n * (↑n + 1)) • io f) -/ module
  | mem x h =>
    --> x : ↥(Lp ℝ 2 sm);  h : x ∈ (fun p => io (mon p.1 p.2.1 p.2.2)) '' {p | p.1 + p.2.1 + p.2.2 < n + 1}
    --> ⊢ ∃ q, io q = x ∧ io (AA q) - (↑n * (↑n + 1)) • x ∈ VV n
    obtain ⟨⟨a,b,c⟩,h : a+b+c<n+1,rfl⟩ := h
    --> a b c : ℕ;  h : a + b + c < n + 1
    --> ⊢ ∃ q, io q = (fun p => io (mon p.1 p.2.1 p.2.2)) (a, b, c) ∧ io (AA q) - (↑n * (↑n + 1)) • (fun p => io (mon p.1 p.2.1 p.2.2)) (a, b, c) ∈ VV n
    refine ⟨mon a b c,rfl,?_⟩
    --> ⊢ io (AA (mon a b c)) - (↑n * (↑n + 1)) • (fun p => io (mon p.1 p.2.1 p.2.2)) (a, b, c) ∈ VV n
    have e f : io ((xx 0^2+xx 1^2+xx 2^2)*f)=io f := congrArg tl (by ext x; show (x.1 0^2+x.1 1^2+x.1 2^2)*f.1 x.1=f.1 x.1; /-> f : ↥Sm;  x : ↑Sp -/ rw [spn,one_mul])
    have z (a : ℕ) v (h : 2≤a → v∈VV n) : ((a:ℝ)*(a-1:ℕ))•v∈VV n := by
      rcases a with _|_|a
      --> h : 2 ≤ 0 → v ∈ VV n  ⊢ (↑0 * ↑(0 - 1)) • v ∈ VV n
      · simp
      --> h : 2 ≤ 0 + 1 → v ∈ VV n  ⊢ (↑(0 + 1) * ↑(0 + 1 - 1)) • v ∈ VV n
      · simp
      --> h : 2 ≤ a + 1 + 1 → v ∈ VV n  ⊢ (↑(a + 1 + 1) * ↑(a + 1 + 1 - 1)) • v ∈ VV n
      · exact Submodule.smul_mem _ _ (h (by omega))
    rw [Amon,map_sub,e,sub_right_comm]; simp only [map_add,map_smul]
    --> ⊢ (↑(a + b + c) * (↑(a + b + c) + 1)) • io (mon a b c) - (↑n * (↑n + 1)) • io (mon a b c) - ((↑a * ↑(a - 1)) • io (mon (a - 1 - 1) b c) + (↑b * ↑(b - 1)) • io (mon a (b - 1 - 1) c) + (↑c * ↑(c - 1)) • io (mon a b (c - 1 - 1))) ∈ VV n
    refine sub_mem ?_ (add_mem (add_mem (z _ _ fun _ => VVm (by omega)) (z _ _ fun _ => VVm (by omega))) (z _ _ fun _ => VVm (by omega)))
    --> ⊢ (↑(a + b + c) * (↑(a + b + c) + 1)) • io (mon a b c) - (↑n * (↑n + 1)) • io (mon a b c) ∈ VV n
    by_cases k : a+b+c=n
    --> k : a + b + c = n
    · rw [k]; /-> ⊢ (↑n * (↑n + 1)) • io (mon a b c) - (↑n * (↑n + 1)) • io (mon a b c) ∈ VV n -/ simp
    --> k : ¬a + b + c = n
    · rw [← sub_smul]; /-> ⊢ (↑(a + b + c) * (↑(a + b + c) + 1) - ↑n * (↑n + 1)) • io (mon a b c) ∈ VV n -/ exact Submodule.smul_mem _ _ (VVm (by omega))
lemma gap6 (f : Sm) (h0 : II f=0) (h1 : ∀ j, II (f*xx j)=0) : 6*II (f*f) ≤ II (f*AA f) := by
  have K k := absP io (io.comp AA) VV (fun n => FiniteDimensional.span_of_finite ℝ (((Set.finite_Iic (n,n,n)).subset (by rintro ⟨a,b,c⟩ h; simp at h ⊢; omega)).image _)) VVo (fun f g => by simp only [LinearMap.comp_apply,ioI]; exact IAs f g) (fun f => by rw [LinearMap.comp_apply,ioI,IA]; exact Finset.sum_nonneg fun k _ => by rw [← ioI]; exact real_inner_self_nonneg) VVt k 2 le_rfl f (by
    --> k : ℕ  ⊢ ∀ p ∈ VV 2, inner ℝ (io f) p = 0
    intro p h
    --> p : ↥(Lp ℝ 2 sm);  h : p ∈ VV 2
    induction h using Submodule.span_induction with
    --> ⊢ inner ℝ (io f) 0 = 0
    | zero => simp
    --> x y : ↥(Lp ℝ 2 sm)
    --> hx✝ : x ∈ Submodule.span ℝ ((fun p => io (mon p.1 p.2.1 p.2.2)) '' {p | p.1 + p.2.1 + p.2.2 < 2})
    --> hy✝ : y ∈ Submodule.span ℝ ((fun p => io (mon p.1 p.2.1 p.2.2)) '' {p | p.1 + p.2.1 + p.2.2 < 2})
    --> a : inner ℝ (io f) x = 0;  b : inner ℝ (io f) y = 0  ⊢ inner ℝ (io f) (x + y) = 0
    | add x y _ _ a b => simp [inner_add_right,a,b]
    --> c : ℝ;  x : ↥(Lp ℝ 2 sm)
    --> hx✝ : x ∈ Submodule.span ℝ ((fun p => io (mon p.1 p.2.1 p.2.2)) '' {p | p.1 + p.2.1 + p.2.2 < 2})
    --> a : inner ℝ (io f) x = 0  ⊢ inner ℝ (io f) (c • x) = 0
    | smul c x _ a => simp [inner_smul_right,a]
    | mem x h =>
      --> x : ↥(Lp ℝ 2 sm);  h : x ∈ (fun p => io (mon p.1 p.2.1 p.2.2)) '' {p | p.1 + p.2.1 + p.2.2 < 2}
      --> ⊢ inner ℝ (io f) x = 0
      obtain ⟨⟨a,b,c⟩,h : a+b+c<2,rfl⟩ := h
      --> a b c : ℕ;  h : a + b + c < 2  ⊢ inner ℝ (io f) ((fun p => io (mon p.1 p.2.1 p.2.2)) (a, b, c)) = 0
      rw [ioI]
      --> ⊢ II (f * mon (a, b, c).1 (a, b, c).2.1 (a, b, c).2.2) = 0
      rcases a with _|_|a <;> rcases b with _|_|b <;> rcases c with _|_|c <;> first | omega | simp [mon,h0,h1])
  --> K : ∀ (k : ℕ), ∀ p ∈ VV (2 + k), 6 * (‖io f‖ ^ 2 - ‖io f - p‖ ^ 2) ≤ inner ℝ (io f) ((io ∘ₗ AA) f)
  have P (p : MvPolynomial (Fin 3) ℝ) : ∃ n, io (MvPolynomial.aeval xx p)∈VV n := by
    induction p using MvPolynomial.induction_on' with
    | monomial u a =>
      --> u : Fin 3 →₀ ℕ;  a : ℝ  ⊢ ∃ n, io ((MvPolynomial.aeval xx) ((MvPolynomial.monomial u) a)) ∈ VV n
      refine ⟨u 0+u 1+u 2+1,?_⟩
      --> ⊢ io ((MvPolynomial.aeval xx) ((MvPolynomial.monomial u) a)) ∈ VV (u 0 + u 1 + u 2 + 1)
      rw [MvPolynomial.aeval_monomial,← Algebra.smul_def,map_smul,Finsupp.prod_pow,Fin.prod_univ_three]
      --> ⊢ a • io (xx 0 ^ u 0 * xx 1 ^ u 1 * xx 2 ^ u 2) ∈ VV (u 0 + u 1 + u 2 + 1)
      exact Submodule.smul_mem _ _ (VVm (by omega))
    | add p q a b =>
      --> q : MvPolynomial (Fin 3) ℝ;  a : ∃ n, io ((MvPolynomial.aeval xx) p) ∈ VV n
      --> b : ∃ n, io ((MvPolynomial.aeval xx) q) ∈ VV n  ⊢ ∃ n, io ((MvPolynomial.aeval xx) (p + q)) ∈ VV n
      obtain ⟨n,a⟩ := a; obtain ⟨m,b⟩ := b
      --> n : ℕ;  a : io ((MvPolynomial.aeval xx) p) ∈ VV n;  m : ℕ;  b : io ((MvPolynomial.aeval xx) q) ∈ VV m
      exact ⟨n+m,by rw [map_add,map_add]; /-> ⊢ io ((MvPolynomial.aeval xx) p) + io ((MvPolynomial.aeval xx) q) ∈ VV (n + m) -/ exact add_mem (VVo (by omega) a) (VVo (by omega) b)⟩
  have D := ContinuousMap.continuousMap_mem_subalgebra_closure_of_separatesPoints (res.comp (MvPolynomial.aeval xx)).range (by
    --> ⊢ (res.comp (MvPolynomial.aeval xx)).range.SeparatesPoints
    intro x y h
    --> x y : ↑Sp;  h : x ≠ y  ⊢ ∃ f ∈ (fun f => ⇑f) '' ↑(res.comp (MvPolynomial.aeval xx)).range, f x ≠ f y
    obtain ⟨j,e⟩ : ∃ j, x.1 j≠y.1 j := by contrapose! h; ext j; /-> h : ∀ (j : Fin 3), (↑x).ofLp j = (↑y).ofLp j;  j : Fin 3  ⊢ (↑x).ofLp j = (↑y).ofLp j -/ exact h j
    exact ⟨_,⟨res (xx j),⟨MvPolynomial.X j,by simp⟩,rfl⟩,e⟩) (res f)
  --> D : res f ∈ (res.comp (MvPolynomial.aeval xx)).range.topologicalClosure
  have : 6*(‖io f‖^2-‖io f-io f‖^2) ≤ inner ℝ (io f) (io (AA f)) := closure_minimal (t := {g | 6*(‖io f‖^2-‖io f-tl g‖^2) ≤ inner ℝ (io f) (io (AA f))}) (by
    --> ⊢ ↑(res.comp (MvPolynomial.aeval xx)).range.toSubsemiring ⊆ {g | 6 * (‖io f‖ ^ 2 - ‖io f - tl g‖ ^ 2) ≤ inner ℝ (io f) (io (AA f))}
    rintro _ ⟨p,rfl⟩
    --> p : MvPolynomial (Fin 3) ℝ  ⊢ (res.comp (MvPolynomial.aeval xx)).toRingHom p ∈ …
    obtain ⟨n,h⟩ := P p
    --> n : ℕ;  h : io ((MvPolynomial.aeval xx) p) ∈ VV n
    exact K n _ (VVo (by omega) h)) (isClosed_le (by fun_prop) continuous_const) D
  rw [← real_inner_self_eq_norm_sq,ioI,ioI] at this; /-> this : 6 * (II (f * f) - ‖io f - io f‖ ^ 2) ≤ II (f * AA f) -/ simpa using this
def el (m : Fin 4) : ℕ := if m=0 then 0 else 1
lemma exY : ∃ Y : Fin 4 → Sm, (∀ m n, II (Y m*Y n)=if m=n then 1 else 0) ∧ (∀ m, AA (Y m)=((el m:ℝ)*(el m+1))•Y m) ∧ ∀ f, (∀ m, II (Y m*f)=0) → 6*II (f*f) ≤ II (f*AA f) := by
  let y : Fin 4 → Sm := ![1,xx 0,xx 1,xx 2]
  have a k : II (xx k)=0 := by simpa [LLx] using IL k (xx (k+1))
  have b k : II (xx (k+1)*xx k)=0 := by simpa [LLm,LLx] using IL k (xx (k+1)*xx (k+1))
  have b' k := mul_comm (xx (k+1)) (xx k) ▸ b k
  --> b' : ∀ (k : Fin 3), II (xx k * xx (k + 1)) = 0
  have p m : 0<II (y m*y m) := by
    obtain ⟨j,h⟩ : ∃ j, (y m).1 (ee j)≠0 := by fin_cases m <;> simp [y,xx]
    exact Continuous.integral_pos_of_hasCompactSupport_nonneg_nonzero (x := ⟨ee j,by simp⟩) (res (y m*y m)).continuous (.of_compactSpace _) (fun x => mul_self_nonneg ((y m).1 x.1)) (mul_ne_zero h h)
  refine ⟨fun m => (√(II (y m*y m)))⁻¹•y m,fun m n => ?_,fun m => ?_,fun f h => ?_⟩
  --> m n : Fin 4
  --> ⊢ II ((fun m => (√(II (y m * y m)))⁻¹ • y m) m * (fun m => (√(II (y m * y m)))⁻¹ • y m) n) = if m = n then 1 else 0
  · simp only [smul_mul_smul_comm,map_smul,smul_eq_mul]
    --> ⊢ (√(II (y m * y m)))⁻¹ * (√(II (y n * y n)))⁻¹ * II (y m * y n) = if m = n then 1 else 0
    split_ifs with e
    --> e : m = n  ⊢ (√(II (y m * y m)))⁻¹ * (√(II (y n * y n)))⁻¹ * II (y m * y n) = 1
    · rw [e,← mul_inv,mul_self_sqrt (p n).le,inv_mul_cancel₀ (p n).ne']
    --> e : ¬m = n  ⊢ (√(II (y m * y m)))⁻¹ * (√(II (y n * y n)))⁻¹ * II (y m * y n) = 0
    · apply mul_eq_zero_of_right
      --> ⊢ II (y m * y n) = 0
      have b0 := b 0; have b1 := b 1; have b2 := b 2; have b3 := b' 0; have b4 := b' 1; have b5 := b' 2
      --> b0 : II (xx (0 + 1) * xx 0) = 0;  b1 : II (xx (1 + 1) * xx 1) = 0;  b2 : II (xx (2 + 1) * xx 2) = 0
      --> b3 : II (xx 0 * xx (0 + 1)) = 0;  b4 : II (xx 1 * xx (1 + 1)) = 0;  b5 : II (xx 2 * xx (2 + 1)) = 0
      simp at b0 b1 b2 b3 b4 b5
      --> b1 : II (xx 2 * xx 1) = 0;  b2 : II (xx 0 * xx 2) = 0;  b4 : II (xx 1 * xx 2) = 0
      --> b5 : II (xx 2 * xx 0) = 0;  b0 : II (xx 1 * xx 0) = 0;  b3 : II (xx 0 * xx 1) = 0
      fin_cases m <;> fin_cases n <;> simp [y,a,b0,b1,b2,b3,b4,b5] at e ⊢
  --> m : Fin 4
  --> ⊢ AA ((fun m => (√(II (y m * y m)))⁻¹ • y m) m) = (↑(el m) * (↑(el m) + 1)) • (fun m => (√(II (y m * y m)))⁻¹ • y m) m
  · rw [map_smul,smul_comm]; congr 1
    --> ⊢ AA (y m) = (↑(el m) * (↑(el m) + 1)) • y m
    fin_cases m <;> simp [y,el,AAe,Fin.sum_univ_three,LLx,LL1,add_smul]
  --> f : ↥Sm;  h : ∀ (m : Fin 4), II ((fun m => (√(II (y m * y m)))⁻¹ • y m) m * f) = 0
  · have k m : II (y m*f)=0 := by simpa [(sqrt_pos.2 (p m)).ne'] using h m
    refine gap6 f (by simpa [y] using k 0) fun j => ?_
    --> j : Fin 3  ⊢ II (f * xx j) = 0
    rw [mul_comm]; fin_cases j; /-> ⊢ II (xx ((fun i => i) ⟨0, ⋯⟩) * f) = 0 -/ exacts [k 1,k 2,k 3]
lemma harm : ∃ Y : Fin 4 → Space → ℝ, (∀ m, Continuous (Y m)) ∧ (∀ m, ∫ x, Y m x.1^2 ∂sm=1) ∧ ∀ f : Space → ℝ, ContDiff ℝ (⊤:ℕ∞) f →
    let c m := ∫ x, Y m x.1*f x.1 ∂sm
    let R := ∫ x, (f x.1-∑ m, c m*Y m x.1)^2 ∂sm
    ∫ x, f x.1^2 ∂sm=R+∑ m, c m^2 ∧ 6*R+∑ m, (el m:ℝ)*(el m+1)*c m^2 ≤ ∫ x, ∑ k, fderiv ℝ f x.1 (JJ k x.1)^2 ∂sm := by
  obtain ⟨Y,o,e,g⟩ := exY
  --> Y : Fin 4 → ↥Sm;  o : ∀ (m n : Fin 4), II (Y m * Y n) = if m = n then 1 else 0
  --> e : ∀ (m : Fin 4), AA (Y m) = (↑(el m) * (↑(el m) + 1)) • Y m
  --> g : ∀ (f : ↥Sm), (∀ (m : Fin 4), II (Y m * f) = 0) → 6 * II (f * f) ≤ II (f * AA f)
  refine ⟨fun m => (Y m).1,fun m => smC _,fun m => by simpa [IIe,sq] using o m m,fun f' h => ?_⟩
  --> f' : Space → ℝ;  h : ContDiff ℝ (↑⊤) f'
  --> ⊢ let c := fun m => ∫ (x : ↑Sp), (fun m => ↑(Y m)) m ↑x * f' ↑x ∂sm; let R := ∫ (x : ↑Sp), (f' ↑x - ∑ m, c m * (fun m => ↑(Y m)) m ↑x) ^ 2 ∂sm; ∫ (x : ↑Sp), f' ↑x ^ 2 ∂sm = R + ∑ m, c m ^ 2 ∧ … ≤ ∫ (x : ↑Sp), ∑ k, (fderiv ℝ f' ↑x) ((JJ k) ↑x) ^ 2 ∂sm
  intro c R
  --> c : Fin 4 → ℝ;  R : ℝ
  --> ⊢ ∫ (x : ↑Sp), f' ↑x ^ 2 ∂sm = R + ∑ m, c m ^ 2 ∧ 6 * R + ∑ m, ↑(el m) * (↑(el m) + 1) * c m ^ 2 ≤ ∫ (x : ↑Sp), ∑ k, (fderiv ℝ f' ↑x) ((JJ k) ↑x) ^ 2 ∂sm
  let f : Sm := ⟨f',h⟩
  have C m : II (Y m*f)=c m := rfl
  let r := f-∑ m, c m•Y m
  have E u : II (r*u)=II (f*u)-∑ m, c m*II (Y m*u) := by simp [r,sub_mul,Finset.sum_mul]
  have z m : II (Y m*r)=0 := by rw [mul_comm,E,mul_comm,C]; /-> ⊢ c m - ∑ m_1, c m_1 * II (Y m_1 * Y m) = 0 -/ simp [o]
  have R1 : R=II (r*r) := by simp [R,IIe,r,f,sq]
  have A m u : II (Y m*AA u)=(el m:ℝ)*(el m+1)*II (Y m*u) := by rw [IAs,e,mul_comm u]; /-> ⊢ II ((↑(el m) * (↑(el m) + 1)) • Y m * u) = ↑(el m) * (↑(el m) + 1) * II (Y m * u) -/ simp
  constructor
  --> ⊢ ∫ (x : ↑Sp), f' ↑x ^ 2 ∂sm = R + ∑ m, c m ^ 2
  · rw [R1,E,mul_comm f,E]; simp [z,C,sq]; /-> ⊢ ∫ (x : ↑Sp), f' ↑x * f' ↑x ∂sm = II (f * f) -/ rfl
  --> ⊢ 6 * R + ∑ m, ↑(el m) * (↑(el m) + 1) * c m ^ 2 ≤ ∫ (x : ↑Sp), ∑ k, (fderiv ℝ f' ↑x) ((JJ k) ↑x) ^ 2 ∂sm
  · have := g r z
    --> this : 6 * II (r * r) ≤ II (r * AA r)
    rw [← R1,E,IAs f r,E] at this
    --> this : 6 * R ≤ II (f * AA f) - ∑ m, c m * II (Y m * AA f) - ∑ m, c m * II (Y m * AA r)
    simp only [A,z,C,mul_zero,Finset.sum_const_zero] at this
    --> this : 6 * R ≤ II (f * AA f) - ∑ x, c x * (↑(el x) * (↑(el x) + 1) * c x) - 0
    have k : II (f*AA f)=∫ x, ∑ k, fderiv ℝ f' x.1 (JJ k x.1)^2 ∂sm := by rw [IA,← map_sum,IIe]; /-> ⊢ ∫ (x : ↑Sp), ↑(∑ x, (LL x) f * (LL x) f) ↑x ∂sm = ∫ (x : ↑Sp), ∑ k, (fderiv ℝ f' ↑x) ((JJ k) ↑x) ^ 2 ∂sm -/ simp [LLe,sq,f]
    rw [← k]; simp only [Fin.sum_univ_four] at this ⊢; /-> this : 6 * R ≤ II (f * AA f) - (c 0 * (↑(el 0) * (↑(el 0) + 1) * c 0) + c 1 * (↑(el 1) * (↑(el 1) + 1) * c 1) + c 2 * (↑(el 2) * (↑(el 2) + 1) * c 2) + c 3 * (↑(el 3) * (↑(el 3) + 1) * c 3)) - 0  ⊢ 6 * R + (↑(el 0) * (↑(el 0) + 1) * c 0 ^ 2 + ↑(el 1) * (↑(el 1) + 1) * c 1 ^ 2 + ↑(el 2) * (↑(el 2) + 1) * c 2 ^ 2 + ↑(el 3) * (↑(el 3) + 1) * c 3 ^ 2) ≤ II (f * AA f) -/ linarith
lemma polM : MeasurePreserving (fun p : Sp × Ioi (0:ℝ) => p.2.1•p.1.1) (sm.prod (Measure.volumeIoiPow 2)) volume := …  -- left out, as it's much like another proof
lemma polR (g : ℝ → ℝ) (v) : HI (Measure.volumeIoiPow 2) (fun r => g r.1) v ↔ HI mp (fun r => r^2*g r) v := …  -- left out, as it's proved elsewhere
lemma HI.pol {f : Space → ℝ} {v} (h : HI volume f v) : HI mp (fun r => r^2*∫ x, f (r•x.1) ∂sm) v := (polR _ _).1 (h.comp polM).r
end
noncomputable section
open MeasureTheory Real Numerics
open Finset (range)
open Set (Ioi Ioc Icc Ioo)
abbrev mi (a b : ℝ) : Measure ℝ := volume.restrict (Ioc a b)
lemma ii (a b) (f : ℝ → ℝ) (h : Continuous f := by fun_prop) : HI (mi a b) f (∫ r, f r ∂mi a b) := hi h.integrableOn_Ioc
lemma mim (a b) : ∀ᵐ r ∂mi a b, r∈Ioc a b := ae_restrict_mem measurableSet_Ioc
lemma mio (a b) : ∀ᵐ r ∂mi a b, r∈Ioc a b ∧ r<b := ((mim a b).and ((mi a b).ae_ne b)).mono fun _ h => ⟨h.1,h.1.2.lt_of_ne h.2⟩
lemma ftc {a b} (h : a≤b) {u v : ℝ → ℝ} (d : ∀ r, HasDerivAt u (v r) r) (c : Continuous v) : HI (mi a b) v (u b-u a) :=
  ⟨c.integrableOn_Ioc,by rw [← intervalIntegral.integral_of_le h]; /-> ⊢ ∫ (x : ℝ) in a..b, v x = u b - u a -/ exact intervalIntegral.integral_eq_sub_of_hasDerivAt (fun r _ => d r) (c.intervalIntegrable _ _)⟩
section
variable {u v : ℝ → ℝ} (d : ∀ r, HasDerivAt u (v r) r) (c : Continuous v)
include d c
lemma cellI {a b : ℝ} (h : a<b) (P q m : ℝ) (hm : ∫ r, u r ∂mi a b=(b-a)*m) (hp : 0≤P+min q 0*(b-a)^2) :
    2*(P+min q 0*(b-a)^2)/(b-a)*((u a-m)^2+(u b-m)^2)+q*(b-a)*m^2 ≤ ∫ r, P*v r^2+q*u r^2 ∂mi a b := by
  have cu : Continuous u := continuous_iff_continuousAt.2 fun r => (d r).continuousAt
  have l := sub_pos.2 h
  --> l : 0 < b - a
  have o {a b : ℝ} (h : a≤b) := ftc h (fun r => hasDerivAt_id' r) continuous_const
  --> o : ∀ {a b : ℝ}, a ≤ b → HI (mi a b) (fun r => 1) (b - a)
  have U := ii a b u; rw [hm] at U
  --> U : HI (mi a b) u ((b - a) * m)
  have N := ii a b fun r => u r^2
  --> N : HI (mi a b) (fun r => u r ^ 2) (∫ (r : ℝ), u r ^ 2 ∂mi a b)
  have K := ii a b fun r => v r^2
  --> K : HI (mi a b) (fun r => v r ^ 2) (∫ (r : ℝ), v r ^ 2 ∂mi a b)
  rw [((K.mul P).add (N.mul q)).2]
  --> ⊢ … ≤ P * ∫ (r : ℝ), v r ^ 2 ∂mi a b + q * ∫ (r : ℝ), u r ^ 2 ∂mi a b
  set k := ∫ r, v r^2 ∂mi a b
  --> ⊢ … ≤ P * k + q * ∫ (r : ℝ), u r ^ 2 ∂mi a b
  set n := ∫ r, u r^2 ∂mi a b
  --> ⊢ … ≤ P * k + q * n
  have k0 : 0≤k := K.nn fun _ => sq_nonneg _
  have V t : HI (mi a b) (fun r => (u r-t)^2) (n-2*t*((b-a)*m)+t^2*(b-a)) := ((N.sub (U.mul (2*t))).add ((o h.le).mul (t^2))).c (fun r => by ring) rfl
  have v0 := (V m).nn fun _ => sq_nonneg _
  --> v0 : 0 ≤ n - 2 * m * ((b - a) * m) + m ^ 2 * (b - a)
  have v1 := (V (u a)).le ((o h.le).mul ((b-a)*k)) ((mim a b).mono fun r hr => by
    --> r : ℝ;  hr : r ∈ Ioc a b  ⊢ (u r - u a) ^ 2 ≤ (b - a) * k * 1
    have l := sub_pos.2 hr.1
    --> l : 0 < r - a
    obtain ⟨t,e⟩ : ∃ t, u r-u a=t*(r-a) := ⟨_,(div_mul_cancel₀ _ l.ne').symm⟩
    have A := (((ftc hr.1.le d c).mul (2*t)).sub ((o hr.1.le).mul (t^2))).le (ii a r fun r => v r^2) (.of_forall fun r => by nlinarith [sq_nonneg (v r-t)])
    --> A : 2 * t * (u r - u a) - t ^ 2 * (r - a) ≤ ∫ (r : ℝ), v r ^ 2 ∂mi a r
    have B : ∫ r, v r^2 ∂mi a r ≤ k := setIntegral_mono_set K.1 (.of_forall fun _ => sq_nonneg _) (Set.Ioc_subset_Ioc_right hr.2).eventuallyLE
    rw [e] at A ⊢
    --> A : 2 * t * (t * (r - a)) - t ^ 2 * (r - a) ≤ ∫ (r : ℝ), v r ^ 2 ∂mi a r
    --> ⊢ (t * (r - a)) ^ 2 ≤ (b - a) * k * 1
    linarith [mul_le_mul_of_nonneg_left (A.trans B) l.le,mul_le_mul_of_nonneg_left hr.2 k0])
  --> v1 : n - 2 * u a * ((b - a) * m) + u a ^ 2 * (b - a) ≤ (b - a) * k * (b - a)
  have v2 : n-(b-a)*m^2 ≤ (b-a)^2*k := by linarith [mul_nonneg l.le (sq_nonneg (u a-m))]
  have T s t : 2*((s+t*(b-a))*u b-s*u a)-2*t*((b-a)*m)-(s^2*(b-a)+s*t*(b-a)^2+t^2/3*(b-a)^3) ≤ k := by
    have x (r : ℝ) := (hasDerivAt_id' r).sub_const a
    --> x : ∀ (r : ℝ), HasDerivAt (fun x => x - a) 1 r
    have A := ftc h.le (fun r => (((((x r).const_mul t).const_add s).fun_mul (d r)).const_mul 2).fun_sub ((((x r).const_mul (s^2)).fun_add (((x r).fun_pow 2).const_mul (s*t))).fun_add (((x r).fun_pow 3).const_mul (t^2/3)))) (by fun_prop)
    --> A : HI (mi a b) (fun r => 2 * (t * 1 * u r + (s + t * (r - a)) * v r) - (s ^ 2 * 1 + s * t * (↑2 * (r - a) ^ (2 - 1) * 1) + t ^ 2 / 3 * (↑3 * (r - a) ^ (3 - 1) * 1))) (2 * ((s + t * (b - a)) * u b) - (s ^ 2 * (b - a) + s * t * (b - a) ^ 2 + t ^ 2 / 3 * (b - a) ^ 3) - (2 * ((s + t * (a - a)) * u a) - (s ^ 2 * (a - a) + s * t * (a - a) ^ 2 + t ^ 2 / 3 * (a - a) ^ 3)))
    have := (A.sub (U.mul (2*t))).le K (.of_forall fun r => by norm_num; /-> r : ℝ  ⊢ 2 * (t * u r + (s + t * (r - a)) * v r) ≤ v r ^ 2 + 2 * t * u r + (s ^ 2 + s * t * (2 * (r - a)) + t ^ 2 / 3 * (3 * (r - a) ^ 2)) -/ linarith [sq_nonneg (v r-s-t*(r-a))])
    --> this : 2 * ((s + t * (b - a)) * u b) - (s ^ 2 * (b - a) + s * t * (b - a) ^ 2 + t ^ 2 / 3 * (b - a) ^ 3) - (2 * ((s + t * (a - a)) * u a) - (s ^ 2 * (a - a) + s * t * (a - a) ^ 2 + t ^ 2 / 3 * (a - a) ^ 3)) - 2 * t * ((b - a) * m) ≤ k
    linarith
  have k1 : 2/(b-a)*((u a-m)^2+(u b-m)^2) ≤ k := by
    have := T (2*(m-u a)/(b-a)) (2*(u a+u b-2*m)/(b-a)^2)
    --> this : 2 * ((2 * (m - u a) / (b - a) + 2 * (u a + u b - 2 * m) / (b - a) ^ 2 * (b - a)) * u b - 2 * (m - u a) / (b - a) * u a) - 2 * (2 * (u a + u b - 2 * m) / (b - a) ^ 2) * ((b - a) * m) - ((2 * (m - u a) / (b - a)) ^ 2 * (b - a) + 2 * (m - u a) / (b - a) * (2 * (u a + u b - 2 * m) / (b - a) ^ 2) * (b - a) ^ 2 + (2 * (u a + u b - 2 * m) / (b - a) ^ 2) ^ 2 / 3 * (b - a) ^ 3) ≤ k
    refine le_trans ?_ this
    --> ⊢ … ≤ 2 * ((2 * (m - u a) / (b - a) + 2 * (u a + u b - 2 * m) / (b - a) ^ 2 * (b - a)) * u b - 2 * (m - u a) / (b - a) * u a) - 2 * (2 * (u a + u b - 2 * m) / (b - a) ^ 2) * ((b - a) * m) - ((2 * (m - u a) / (b - a)) ^ 2 * (b - a) + 2 * (m - u a) / (b - a) * (2 * (u a + u b - 2 * m) / (b - a) ^ 2) * (b - a) ^ 2 + (2 * (u a + u b - 2 * m) / (b - a) ^ 2) ^ 2 / 3 * (b - a) ^ 3)
    refine (le_add_of_nonneg_right (show 0≤2/3*(u a+u b-2*m)^2/(b-a) by positivity)).trans_eq ?_
    --> ⊢ … + 2 / 3 * (u a + u b - 2 * m) ^ 2 / (b - a) = …
    field_simp; /-> ⊢ ((u a - m) ^ 2 + (u b - m) ^ 2) * 3 + (u a + u b - 2 * m) ^ 2 = 2 * (3 * (u b * (m - u a + (u a + u b - 2 * m)) - u a * (m - u a) - m * (u a + u b - 2 * m)) - (3 * (m - u a) * (m - u a + (u a + u b - 2 * m)) + (u a + u b - 2 * m) ^ 2)) -/ ring
  linear_combination mul_le_mul_of_nonneg_left k1 hp+mul_le_mul_of_nonpos_left v2 (min_le_right q 0)+mul_le_mul_of_nonneg_right (min_le_left q 0) v0
end
def bin (r : ℝ) : ℕ := min ⌊128*r⌋₊ 768
lemma binL (r) : bin r<769 := by unfold bin; /-> ⊢ min ⌊128 * r⌋₊ 768 < 769 -/ omega
lemma binE {r : ℝ} {j : ℕ} (a : j<128*r) (b : 128*r<j+1) (c : j≤768) : bin r=j := by
  have := Nat.le_floor a.le
  --> this : j ≤ ⌊128 * r⌋₊
  have : ⌊128*r⌋₊<j+1 := (Nat.floor_lt' (by omega)).2 (by simpa)
  unfold bin; /-> ⊢ min ⌊128 * r⌋₊ 768 = j -/ omega
lemma binG {r : ℝ} {j : ℕ} (a : j<128*r) (c : j≤768) : j≤bin r := by
  have := Nat.le_floor a.le
  --> this : j ≤ ⌊128 * r⌋₊
  unfold bin; /-> ⊢ j ≤ min ⌊128 * r⌋₊ 768 -/ omega
lemma binI {α : Type} [MeasurableSpace α] {μ : Measure α} (H : ℕ → α → ℝ) (r : α → ℝ) (m : Measurable r) (h : ∀ j, Integrable (H j) μ) : Integrable (fun x => H (bin (r x)) x) μ := by
  have k : Measurable fun x => bin (r x) := (measurable_from_nat (f := fun n => min n 768)).comp (m.const_mul 128).nat_floor
  refine (integrable_finset_sum (range 769) fun j _ => (h j).indicator (k (measurableSet_singleton j))).congr (.of_forall fun x => ?_)
  --> x : α
  --> ⊢ (fun a => ∑ i ∈ range 769, ((fun x => bin (r x)) ⁻¹' {i}).indicator (H i) a) x = (fun x => H (bin (r x)) x) x
  simp [Set.indicator,binL]
def Vs (a j : ℕ) (r : ℝ) := ∑ k ∈ range 10, cc a k*ph (ss a j+tt a k) (r^2)+off a j
@[fun_prop] lemma VsC (a j) : Continuous (Vs a j) := by unfold Vs; /-> ⊢ Continuous fun r => ∑ k ∈ range 10, cc a k * ph (ss a j + tt a k) (r ^ 2) + off a j -/ fun_prop
lemma VsE (a j r) : r*Vs a j r-Z a=ze a j r+r*off a j := by
  simp only [Vs,ze,mul_add,Finset.mul_sum,sq,mul_left_comm r]; /-> ⊢ ∑ x ∈ range 10, cc a x * (r * ph (ss a j + tt a x) (r * r)) + r * off a j - ↑(Z a) = ∑ k ∈ range 10, cc a k * (r * ph (ss a j + tt a k) (r * r)) - ↑(Z a) + r * off a j -/ ring
lemma zeM (F : Facts) {a j r s} (ha : a<36) (hj : j<769) (h : 0≤r) (k : r≤ s) : ze a j r ≤ ze a j s := by
  simp only [ze,← sq]
  --> ⊢ ∑ x ∈ range 10, cc a x * (r * ph (ss a j + tt a x) (r ^ 2)) - ↑(Z a) ≤ ∑ x ∈ range 10, cc a x * (s * ph (ss a j + tt a x) (s ^ 2)) - ↑(Z a)
  exact sub_le_sub_right (Finset.sum_le_sum fun i m => mul_le_mul_of_nonneg_left (phM (add_pos (F.ss_ a ha j hj).1 (F.ct_ a ha i (mr m)).2) h k) (F.ct_ a ha i (mr m)).1) _
lemma wwN (k a j) : 0≤ww k a j := by unfold ww; /-> ⊢ 0 ≤ ↑(wm k a j) / 100000000 -/ positivity
def den (a l j : ℕ) (r u v : ℝ) := ww 0 a j*r^2/2*v^2+(r*(r*Vs a j r-Z a)+(l:ℝ)*(l+1)/2*ww 0 a j)*u^2
lemma denI (a l s t) {u v : ℝ → ℝ} (h : Continuous u) (k : Continuous v) : Integrable (fun r => den a l (bin r) r (u r) (v r)) (mi s t) :=
  binI (fun j r => den a l j r (u r) (v r)) id measurable_id fun j => Continuous.integrableOn_Ioc (by unfold den; /-> ⊢ Continuous fun r => ww 0 a j * r ^ 2 / 2 * v r ^ 2 + (r * (r * Vs a j r - ↑(Z a)) + ↑l * (↑l + 1) / 2 * ww 0 a j) * u r ^ 2 -/ fun_prop)
lemma rrM (F : Facts) {i j} (h : i≤j) (k : j≤nr) : rr i≤rr j := by
  induction j,h using Nat.le_induction with
  --> k : i ≤ nr  ⊢ rr i ≤ rr i
  | base => rfl
  --> ih : j ≤ nr → rr i ≤ rr j;  k : j + 1 ≤ nr  ⊢ rr i ≤ rr (j + 1)
  | succ j _ ih => exact (ih (by omega)).trans (F.gr_ j k).1.le
lemma rrP (F : Facts) {i} (k : i≤nr) : 0<rr i := F.ba_.1.trans_le (rrM F i.zero_le k)
lemma mnm {a b r : ℝ} (h : r∈Ioc a b) (v : ℝ) : min (a*v) (b*v) ≤ r*v := by
  rcases le_total 0 v with k|k
  --> k : 0 ≤ v
  · exact min_le_of_left_le (by nlinarith [h.1])
  --> k : v ≤ 0
  · exact min_le_of_right_le (by nlinarith [h.2])
def yy (a l k n : ℕ) (u : ℝ → ℝ) := ∑ i ∈ range n, ff a l k i*∫ r, u r ∂mi (rr i) (rr (i+1))
lemma radial (F : Facts) {a l} (ha : a<36) (hl : l<3) {u v : ℝ → ℝ} (d : ∀ r, HasDerivAt u (v r) r) (c : Continuous v) : 0 ≤ (∫ r, den a l (bin r) r (u r) (v r) ∂mi 0 6)+∑ k ∈ range 3, yy a l k nr u^2 := by
  have cu : Continuous u := continuous_iff_continuousAt.2 fun r => (d r).continuousAt
  let z (i j : ℕ) := if j=0 then u (rr i) else yy a l (j-1) i u
  have I s t := denI a l s t cu c
  --> I : ∀ (s t : ℝ), Integrable (fun r => den a l (bin r) r (u r) (v r)) (mi s t)
  have key i (h : i≤nr) : 0 ≤ (∫ r, den a l (bin r) r (u r) (v r) ∂mi 0 (rr i))+∑ j ∈ range 4, ∑ k ∈ range 4, MM a l j k i*(z i j*z i k) := by
    induction i with
    | zero =>
      --> h : 0 ≤ nr
      --> ⊢ 0 ≤ ∫ (r : ℝ), den a l (bin r) r (u r) (v r) ∂mi 0 (rr 0) + ∑ j ∈ range 4, ∑ k ∈ range 4, MM a l j k 0 * (z 0 j * z 0 k)
      have A := ((ftc F.ba_.1.le (fun r => (hasDerivAt_pow 2 r).fun_mul ((d r).fun_pow 2)) (by fun_prop)).mul (-((Z a:ℝ)+1))).le (hi (I _ _)) ((mio _ _).mono fun r ⟨⟨p,q⟩,q'⟩ => by
        --> r : ℝ;  x✝ : r ∈ Ioc 0 (rr 0) ∧ r < rr 0;  p : 0 < r;  q : r ≤ rr 0;  q' : r < rr 0
        --> ⊢ -(↑(Z a) + 1) * (↑2 * r ^ (2 - 1) * u r ^ 2 + r ^ 2 * (↑2 * u r ^ (2 - 1) * v r)) ≤ den a l (bin r) r (u r) (v r)
        rw [binE (j := 0) (by simpa) (by have := F.ba_.2.1; push_cast; linarith) (by omega)]
        --> ⊢ -(↑(Z a) + 1) * (↑2 * r ^ (2 - 1) * u r ^ 2 + r ^ 2 * (↑2 * u r ^ (2 - 1) * v r)) ≤ den a l 0 r (u r) (v r)
        obtain ⟨-,-,e,f⟩ := F.en_ a ha
        --> e : rr 0 * |off a 0| ≤ 1;  f : 2 * (↑(Z a) + 1) * rr 0 ≤ ww 0 a 0
        have g := zeM F ha (j := 0) (by omega) le_rfl p.le
        --> g : ze a 0 0 ≤ ze a 0 r
        rw [show ze a 0 0= -(Z a:ℝ) by simp [ze]] at g
        --> g : -↑(Z a) ≤ ze a 0 r
        have g' : -((Z a:ℝ)+1) ≤ r*Vs a 0 r-Z a := by rw [VsE]; /-> ⊢ -(↑(Z a) + 1) ≤ ze a 0 r + r * off a 0 -/ nlinarith [neg_abs_le (off a 0),abs_nonneg (off a 0)]
        have zp : (0:ℝ)<Z a+1 := by positivity
        generalize (Z a:ℝ)+1=y at *
        --> y : ℝ;  f : 2 * y * rr 0 ≤ ww 0 a 0;  g' : -y ≤ r * Vs a 0 r - ↑(Z a);  zp : 0 < y
        --> ⊢ -y * (↑2 * r ^ (2 - 1) * u r ^ 2 + r ^ 2 * (↑2 * u r ^ (2 - 1) * v r)) ≤ den a l 0 r (u r) (v r)
        have w : 2*y*r≤ww 0 a 0 := by nlinarith
        have wp : 0<ww 0 a 0 := lt_of_lt_of_le (by positivity) w
        have k : 0≤ww 0 a 0*r^2/2*v r^2+y*r*u r^2+2*y*r^2*u r*v r := by
          refine nonneg_of_mul_nonneg_right ?_ wp
          --> ⊢ 0 ≤ ww 0 a 0 * (ww 0 a 0 * r ^ 2 / 2 * v r ^ 2 + y * r * u r ^ 2 + 2 * y * r ^ 2 * u r * v r)
          linarith [sq_nonneg (ww 0 a 0*r*v r+2*y*r*u r),mul_le_mul_of_nonneg_left w (show 0≤y*r*u r^2 by positivity)]
        norm_num [den]
        --> ⊢ -(y * (2 * r * u r ^ 2 + r ^ 2 * (2 * u r * v r))) ≤ ww 0 a 0 * r ^ 2 / 2 * v r ^ 2 + (r * (r * Vs a 0 r - ↑(Z a)) + ↑l * (↑l + 1) / 2 * ww 0 a 0) * u r ^ 2
        linarith [mul_le_mul_of_nonneg_left g' (show 0≤r*u r^2 by positivity),show 0≤(l:ℝ)*(l+1)/2*ww 0 a 0*u r^2 by positivity])
      --> A : -(↑(Z a) + 1) * (rr 0 ^ 2 * u (rr 0) ^ 2 - 0 ^ 2 * u 0 ^ 2) ≤ ∫ (x : ℝ), den a l (bin x) x (u x) (v x) ∂mi 0 (rr 0)
      have B := mul_le_mul_of_nonneg_right (F.m0_ a ha l hl) (sq_nonneg (u (rr 0)))
      --> B : (↑(Z a) + 1) * rr 0 ^ 2 * u (rr 0) ^ 2 ≤ MM a l 0 0 0 * u (rr 0) ^ 2
      simp [z,yy]; /-> ⊢ 0 ≤ ∫ (r : ℝ), den a l (bin r) r (u r) (v r) ∂mi 0 (rr 0) + MM a l 0 0 0 * (u (rr 0) * u (rr 0)) -/ linarith
    | succ i ih =>
      --> ih : i ≤ nr → 0 ≤ ∫ (r : ℝ), den a l (bin r) r (u r) (v r) ∂mi 0 (rr i) + ∑ j ∈ range 4, ∑ k ∈ range 4, MM a l j k i * (z i j * z i k)
      --> h : i + 1 ≤ nr
      --> ⊢ 0 ≤ ∫ (r : ℝ), den a l (bin r) r (u r) (v r) ∂mi 0 (rr (i + 1)) + ∑ j ∈ range 4, ∑ k ∈ range 4, MM a l j k (i + 1) * (z (i + 1) j * z (i + 1) k)
      have ih := ih (by omega)
      --> ih : 0 ≤ ∫ (r : ℝ), den a l (bin r) r (u r) (v r) ∂mi 0 (rr i) + ∑ j ∈ range 4, ∑ k ∈ range 4, MM a l j k i * (z i j * z i k)
      obtain ⟨g1,g2,g3,g4⟩ := F.gr_ i h
      --> g1 : rr i < rr (i + 1);  g2 : ↑(bn i) ≤ 128 * rr i;  g3 : 128 * rr (i + 1) ≤ ↑(bn i) + 1
      --> g4 : bn i ≤ 768
      have rp := rrP F (i := i) (by omega)
      --> rp : 0 < rr i
      obtain ⟨p,Q⟩ := F.ps_ a ha l hl i h
      --> p : 0 ≤ ww 0 a (bn i) * rr i ^ 2 / 2 + min (qq a i + ↑l * (↑l + 1) / 2 * ww 0 a (bn i)) 0 * (rr (i + 1) - rr i) ^ 2
      --> Q : psd 6 fun u v => cell a l i u v + ∑ j ∈ range 4, ∑ k ∈ range 4, (MM a l j k (i + 1) * (nx a l i j u * nx a l i k v) - MM a l j k i * (dl u j * dl v k))
      obtain ⟨m,hm⟩ : ∃ m, ∫ r, u r ∂mi (rr i) (rr (i+1))=(rr (i+1)-rr i)*m := ⟨_,(mul_div_cancel₀ _ (sub_pos.2 g1).ne').symm⟩
      have A := (cellI d c g1 _ _ m hm p).trans (integral_mono_ae (Continuous.integrableOn_Ioc (by fun_prop)) (I _ _) ((mio _ _).mono fun r ⟨hr,q'⟩ => by
        --> r : ℝ;  x✝ : r ∈ Ioc (rr i) (rr (i + 1)) ∧ r < rr (i + 1);  hr : r ∈ Ioc (rr i) (rr (i + 1))
        --> q' : r < rr (i + 1)
        --> ⊢ (fun r => ww 0 a (bn i) * rr i ^ 2 / 2 * v r ^ 2 + (qq a i + ↑l * (↑l + 1) / 2 * ww 0 a (bn i)) * u r ^ 2) r ≤ (fun r => den a l (bin r) r (u r) (v r)) r
        dsimp only
        --> ⊢ … ≤ den a l (bin r) r (u r) (v r)
        rw [binE (j := bn i) (by linarith [hr.1]) (by linarith [hr.2]) g4,den]
        --> ⊢ … ≤ ww 0 a (bn i) * r ^ 2 / 2 * v r ^ 2 + (r * (r * Vs a (bn i) r - ↑(Z a)) + ↑l * (↑l + 1) / 2 * ww 0 a (bn i)) * u r ^ 2
        have w := wwN 0 a (bn i)
        --> w : 0 ≤ ww 0 a (bn i)
        have q : qq a i ≤ r*(r*Vs a (bn i) r-Z a) := (mnm hr _).trans (mul_le_mul_of_nonneg_left (by rw [VsE]; exact add_le_add (zeM F ha (by omega) rp.le hr.1.le) (mnm hr _)) (rp.trans hr.1).le)
        have := hr.1.le
        --> this : rr i ≤ r
        gcongr))
      --> A : 2 * (ww 0 a (bn i) * rr i ^ 2 / 2 + min (qq a i + ↑l * (↑l + 1) / 2 * ww 0 a (bn i)) 0 * (rr (i + 1) - rr i) ^ 2) / (rr (i + 1) - rr i) * ((u (rr i) - m) ^ 2 + (u (rr (i + 1)) - m) ^ 2) + (qq a i + ↑l * (↑l + 1) / 2 * ww 0 a (bn i)) * (rr (i + 1) - rr i) * m ^ 2 ≤ ∫ (x : ℝ), den a l (bin x) x (u x) (v x) ∂mi (rr i) (rr (i + 1))
      rw [mi,← Set.Ioc_union_Ioc_eq_Ioc rp.le g1.le,setIntegral_union (Set.Ioc_disjoint_Ioc_of_le le_rfl) measurableSet_Ioc (I _ _) (I _ _)]
      --> ⊢ 0 ≤ ∫ (x : ℝ) in Ioc 0 (rr i), den a l (bin x) x (u x) (v x) ∂volume + ∫ (x : ℝ) in Ioc (rr i) (rr (i + 1)), den a l (bin x) x (u x) (v x) ∂volume + …
      have Q := Q fun j => if j=5 then u (rr (i+1)) else if j=4 then m else z i j
      --> Q : 0 ≤ ∑ i_1 ∈ range 6, ∑ j ∈ range 6, (if i_1 = 5 then u (rr (i + 1)) else if i_1 = 4 then m else z i i_1) * (fun u v => …) i_1 j * if j = 5 then u (rr (i + 1)) else if j = 4 then m else z i j
      have Y k : yy a l k (i+1) u=yy a l k i u+ff a l k i*((rr (i+1)-rr i)*m) := by rw [yy,Finset.sum_range_succ,hm]; /-> ⊢ ∑ x ∈ range i, ff a l k x * ∫ (r : ℝ), u r ∂mi (rr x) (rr (x + 1)) + … = yy a l k i u + ff a l k i * ((rr (i + 1) - rr i) * m) -/ rfl
      simp [Finset.sum_range_succ,z,cell,nx,dl] at Q
      simp [Finset.sum_range_succ,z,Y] at ih ⊢
      linear_combination Q+ih+A
  have := key nr le_rfl
  --> this : 0 ≤ ∫ (r : ℝ), den a l (bin r) r (u r) (v r) ∂mi 0 (rr nr) + ∑ j ∈ range 4, ∑ k ∈ range 4, MM a l j k nr * (z nr j * z nr k)
  simpa [Finset.sum_range_succ,F.m1_ a ha l hl,dl,z,F.ba_.2.2.1,sq] using this
lemma tail (F : Facts) {a r} (ha : a<36) (h : 6<r) : 0≤r*Vs a (bin r) r-Z a := by
  have : bin r=768 := le_antisymm (min_le_right _ _) (binG (by push_cast; linarith) le_rfl)
  obtain ⟨p,q,-⟩ := F.en_ a ha
  --> p : 0 ≤ off a 768;  q : 0 ≤ ze a 768 6 + 6 * off a 768
  rw [this,VsE]; /-> ⊢ 0 ≤ ze a 768 r + r * off a 768 -/ nlinarith [zeM F ha (j := 768) (by omega) (by norm_num) h.le]
def Fr (a l k : ℕ) (r : ℝ) := ∑ i ∈ range nr, (Ioc (rr i) (rr (i+1))).indicator (fun _ => ff a l k i) r
@[fun_prop] lemma FrM (a l k) : Measurable (Fr a l k) := Finset.measurable_sum _ fun _ _ => measurable_const.indicator measurableSet_Ioc
lemma FrI (F : Facts) (a l k) {g : ℝ → ℝ} {v : ℕ → ℝ} (h : ∀ i<nr, HI (mi (rr i) (rr (i+1))) g (v i)) : HI mp (fun r => Fr a l k r*g r) (∑ i ∈ range nr, ff a l k i*v i) := by
  simp only [Fr,Finset.sum_mul]
  --> ⊢ HI mp (fun r => ∑ i ∈ range nr, (Ioc (rr i) (rr (i + 1))).indicator (fun x => ff a l k i) r * g r) (∑ i ∈ range nr, ff a l k i * v i)
  refine HI.sum _ fun i m => ?_
  --> i : ℕ;  m : i ∈ range nr
  --> ⊢ HI mp (fun r => (Ioc (rr i) (rr (i + 1))).indicator (fun x => ff a l k i) r * g r) (ff a l k i * v i)
  have e : mp.restrict (Ioc (rr i) (rr (i+1)))=mi (rr i) (rr (i+1)) := Measure.restrict_restrict_of_subset fun r h => (rrP F (mr m).le).trans h.1
  have A := (h i (mr m)).mul (ff a l k i)
  --> A : HI (mi (rr i) (rr (i + 1))) (fun x => ff a l k i * g x) (ff a l k i * v i)
  rw [← e] at A
  --> A : HI (mp.restrict (Ioc (rr i) (rr (i + 1)))) (fun x => ff a l k i * g x) (ff a l k i * v i)
  simp only [← Set.indicator_mul_left _ _ g]
  --> ⊢ HI mp (fun r => (Ioc (rr i) (rr (i + 1))).indicator (fun j => ff a l k i * g j) r) (ff a l k i * v i)
  exact ⟨(integrable_indicator_iff measurableSet_Ioc).2 A.1,(integral_indicator measurableSet_Ioc).trans A.2⟩
lemma FrN (F : Facts) (a l k) : HI mp (fun r => r^2*(Fr a l k r/r^2)^2) (cost a l k) := by
  refine (FrI F a l k (g := fun r => Fr a l k r/r^2) (v := fun i => ff a l k i*(1/rr i-1/rr (i+1))) fun i h => ?_).c (fun r => by by_cases e : r=0; simp [e]; field_simp) (by unfold cost; sc i h; /-> i : ℕ;  h : i ∈ range nr  ⊢ ff a l k i * (ff a l k i * (1 / rr i - 1 / rr (i + 1))) = ff a l k i ^ 2 * (1 / rr i - 1 / rr (i + 1)) -/ ring)
  --> i : ℕ;  h : i < nr
  --> ⊢ HI (mi (rr i) (rr (i + 1))) (fun r => Fr a l k r / r ^ 2) (ff a l k i * (1 / rr i - 1 / rr (i + 1)))
  have g := (F.gr_ i h).1.le
  --> g : rr i ≤ rr (i + 1)
  have p r (m : r∈Set.uIcc (rr i) (rr (i+1))) : r≠0 := ((rrP F h.le).trans_le (Set.uIcc_of_le g ▸ m).1).ne'
  have I : IntervalIntegrable (fun r : ℝ => (r^2)⁻¹) volume (rr i) (rr (i+1)) := (ContinuousOn.inv₀ (by fun_prop) fun r m => pow_ne_zero 2 (p r m)).intervalIntegrable
  have A : HI (mi (rr i) (rr (i+1))) (fun r : ℝ => (r^2)⁻¹) (1/rr i-1/rr (i+1)) := ⟨I.1,by
    --> ⊢ ∫ (x : ℝ), (x ^ 2)⁻¹ ∂mi (rr i) (rr (i + 1)) = 1 / rr i - 1 / rr (i + 1)
    rw [← intervalIntegral.integral_of_le g,intervalIntegral.integral_eq_sub_of_hasDerivAt (fun r m => (hasDerivAt_inv (p r m)).fun_neg.congr_deriv (neg_neg _)) I]; /-> ⊢ -(rr (i + 1))⁻¹ - -(rr i)⁻¹ = 1 / rr i - 1 / rr (i + 1) -/ ring⟩
  refine (A.mul _).ae ((mim _ _).mono fun r m => ?_)
  --> r : ℝ;  m : r ∈ Ioc (rr i) (rr (i + 1))  ⊢ ff a l k i * (r ^ 2)⁻¹ = Fr a l k r / r ^ 2
  rw [Fr,Finset.sum_eq_single_of_mem i (Finset.mem_range.2 h),Set.indicator_of_mem m,div_eq_mul_inv]
  --> ⊢ ∀ b ∈ range nr, b ≠ i → (Ioc (rr b) (rr (b + 1))).indicator (fun x => ff a l k b) r = 0
  intro j hj e
  --> j : ℕ;  hj : j ∈ range nr;  e : j ≠ i
  --> ⊢ (Ioc (rr j) (rr (j + 1))).indicator (fun x => ff a l k j) r = 0
  refine Set.indicator_of_notMem (fun n => ?_) _
  --> n : r ∈ Ioc (rr j) (rr (j + 1))  ⊢ False
  rcases lt_or_gt_of_ne e with e|e
  --> e : j < i
  · linarith [rrM F (show j+1≤ i from e) h.le,m.1,n.2]
  --> e : i < j
  · linarith [rrM F (show i+1≤j from e) (mr hj).le,m.2,n.1]
def cl (t : ℝ) := max 0 (min 32768 (1000*t+16384))
def inb (t : ℝ) (x h : ℕ) := (x:ℝ)≤cl t ∧ cl t≤x+h
lemma gapL {t x h c} (b : inb t x h) (k : c≤32768) : (gap c x h:ℝ)^2 ≤ (1000*t+16384-c)^2 := by
  rw [← sq_abs (_-_)]; gcongr
  --> ⊢ ↑(gap c x h) ≤ |1000 * t + 16384 - ↑c|
  have k' : (c:ℝ)≤32768 := by exact_mod_cast k
  have c0 : (0:ℝ)≤c := by positivity
  have e (a b : ℕ) : ((a-b:ℕ):ℝ)=max ((a:ℝ)-b) 0 := by
    rcases le_total a b with h|h <;> simp [h]
  rw [gap,Nat.cast_add,e,e,Nat.cast_add]; unfold inb cl at b
  --> b : ↑x ≤ max 0 (min 32768 (1000 * t + 16384)) ∧ max 0 (min 32768 (1000 * t + 16384)) ≤ ↑x + ↑h
  --> ⊢ max (↑x - ↑c) 0 + max (↑c - (↑x + ↑h)) 0 ≤ |1000 * t + 16384 - ↑c|
  clear e k; generalize (c:ℝ)=C at *; generalize (x:ℝ)=Y at *; generalize (h:ℝ)=H at *
  --> C : ℝ;  k' : C ≤ 32768;  c0 : 0 ≤ C;  Y H : ℝ
  --> b : Y ≤ max 0 (min 32768 (1000 * t + 16384)) ∧ max 0 (min 32768 (1000 * t + 16384)) ≤ Y + H
  --> ⊢ max (Y - C) 0 + max (C - (Y + H)) 0 ≤ |1000 * t + 16384 - C|
  grind (splits := 40)
lemma inbS {t x d} (b : inb t x (2^(d+1))) : ∃ i∈range 2, inb t (x+i*2^d) (2^d) := by
  unfold inb at *; push_cast at *; rw [pow_succ] at b
  --> b : ↑x ≤ cl t ∧ cl t ≤ ↑x + 2 ^ d * 2
  --> ⊢ ∃ i ∈ range 2, ↑x + ↑i * 2 ^ d ≤ cl t ∧ cl t ≤ ↑x + ↑i * 2 ^ d + 2 ^ d
  rcases le_total (cl t) (x+2^d) with h|h
  --> h : cl t ≤ ↑x + 2 ^ d
  · exact ⟨0,by simp,by simpa using b.1,by simpa⟩
  --> h : ↑x + 2 ^ d ≤ cl t
  · exact ⟨1,by simp,by simpa,by push_cast; /-> ⊢ cl t ≤ ↑x + 1 * 2 ^ d + 2 ^ d -/ linarith [b.2]⟩
lemma grid (F : Facts) (hX : ∀ a<36, X a 0≤32768 ∧ X a 1≤32768 ∧ X a 2≤32768) (k) (hk : k<2) (p : Space) : ∑ a ∈ range 36, ww k a (bin ‖p-RR a‖) ≤ cap k/100000000 := by
  simp only [ww,← Finset.sum_div]; refine div_le_div_of_nonneg_right ?_ (by norm_num); rw [← Nat.cast_sum,Nat.cast_le]
  --> ⊢ ∑ x ∈ range 36, wm k x (bin ‖p - RR x‖) ≤ cap k
  have L {x y z h} (A : inb (p 0) x h) (B : inb (p 1) y h) (C : inb (p 2) z h) : ∑ a ∈ range 36, wm k a (bin ‖p-RR a‖) ≤ ∑ a ∈ range 36, wm k a (rt (box a x y z h)) := by
    refine Finset.sum_le_sum fun a ha => ?_
    --> a : ℕ;  ha : a ∈ range 36  ⊢ wm k a (bin ‖p - RR a‖) ≤ wm k a (rt (box a x y z h))
    have M {i j} (h : i≤j) (e : j<769) : wm k a j≤wm k a i := by
      induction j,h using Nat.le_induction with
      --> h : ℕ;  A : inb (p.ofLp 0) x h;  B : inb (p.ofLp 1) y h;  C : inb (p.ofLp 2) z h;  e : i < 769
      --> ⊢ wm k a i ≤ wm k a i
      | base => rfl
      --> h : ℕ;  A : inb (p.ofLp 0) x h;  B : inb (p.ofLp 1) y h;  C : inb (p.ofLp 2) z h
      --> ih : j < 769 → wm k a j ≤ wm k a i;  e : j + 1 < 769  ⊢ wm k a (j + 1) ≤ wm k a i
      | succ j _ ih => exact (F.mo_ k hk a (mr ha) j (by omega)).trans (ih (by omega))
    obtain ⟨u,v⟩ := F.rt_ (box a x y z h) (by simp [box])
    --> u : rt (box a x y z h) ≤ 768
    --> v : rt (box a x y z h) * rt (box a x y z h) * 1000000 ≤ box a x y z h * 256 * 16384
    refine M (le_min (Nat.le_floor ?_) u) (binL _)
    --> ⊢ ↑(rt (box a x y z h)) ≤ 128 * ‖p - RR a‖
    obtain ⟨x0,x1,x2⟩ := hX a (mr ha)
    --> x0 : X a 0 ≤ 32768;  x1 : X a 1 ≤ 32768;  x2 : X a 2 ≤ 32768
    have w : box a x y z h*256 ≤ gap (X a 0) x h^2+gap (X a 1) y h^2+gap (X a 2) z h^2 := by simp only [box,sq]; /-> ⊢ min ((gap (X a 0) x h * gap (X a 0) x h + gap (X a 1) y h * gap (X a 1) y h + gap (X a 2) z h * gap (X a 2) z h) / 256) 150000 * 256 ≤ gap (X a 0) x h * gap (X a 0) x h + gap (X a 1) y h * gap (X a 1) y h + gap (X a 2) z h * gap (X a 2) z h -/ omega
    rify at v w
    --> v : ↑(rt (box a x y z h)) * ↑(rt (box a x y z h)) * 1000000 ≤ ↑(box a x y z h) * 256 * 16384
    --> w : ↑(box a x y z h) * 256 ≤ ↑(gap (X a 0) x h) ^ 2 + ↑(gap (X a 1) y h) ^ 2 + ↑(gap (X a 2) z h) ^ 2
    refine le_of_sq_le_sq ?_ (by positivity)
    --> ⊢ ↑(rt (box a x y z h)) ^ 2 ≤ (128 * ‖p - RR a‖) ^ 2
    rw [mul_pow,nsq]; simp [RR,pos]
    --> ⊢ ↑(rt (box a x y z h)) ^ 2 ≤ 128 ^ 2 * ((p.ofLp 0 - (↑(X a 0) - 16384) / 1000) ^ 2 + (p.ofLp 1 - (↑(X a 1) - 16384) / 1000) ^ 2 + (p.ofLp 2 - (↑(X a 2) - 16384) / 1000) ^ 2)
    linarith [gapL A x0,gapL B x1,gapL C x2]
  have T d : ∀ x y z, inb (p 0) x (2^d) → inb (p 1) y (2^d) → inb (p 2) z (2^d) → tree d k x y z=0 → ∑ a ∈ range 36, wm k a (bin ‖p-RR a‖) ≤ cap k := by
    induction d with
    | zero =>
      --> ⊢ ∀ (x y z : ℕ), inb (p.ofLp 0) x (2 ^ 0) → inb (p.ofLp 1) y (2 ^ 0) → inb (p.ofLp 2) z (2 ^ 0) → tree 0 k x y z = 0 → …
      intro x y z A B C t
      --> x y z : ℕ;  A : inb (p.ofLp 0) x (2 ^ 0);  B : inb (p.ofLp 1) y (2 ^ 0);  C : inb (p.ofLp 2) z (2 ^ 0)
      --> t : tree 0 k x y z = 0
      refine (L A B C).trans ?_
      --> ⊢ ∑ a ∈ range 36, wm k a (rt (box a x y z (2 ^ 0))) ≤ cap k
      by_contra h; rw [tree,if_neg h] at t; /-> t : (if 0 = 0 then 1 else ∑ i ∈ range 2, ∑ j ∈ range 2, ∑ l ∈ range 2, tree (0 - 1) k (x + i * 2 ^ (0 - 1)) (y + j * 2 ^ (0 - 1)) (z + l * 2 ^ (0 - 1))) = 0;  h : ¬∑ a ∈ range 36, wm k a (rt (box a x y z (2 ^ 0))) ≤ cap k  ⊢ False -/ simp at t
    | succ d ih =>
      --> ih : ∀ (x y z : ℕ), inb (p.ofLp 0) x (2 ^ d) → inb (p.ofLp 1) y (2 ^ d) → inb (p.ofLp 2) z (2 ^ d) → tree d k x y z = 0 → ∑ a ∈ range 36, wm k a (bin ‖p - RR a‖) ≤ cap k
      --> ⊢ ∀ (x y z : ℕ), inb (p.ofLp 0) x (2 ^ (d + 1)) → inb (p.ofLp 1) y (2 ^ (d + 1)) → inb (p.ofLp 2) z (2 ^ (d + 1)) → tree (d + 1) k x y z = 0 → …
      intro x y z A B C t
      --> x y z : ℕ;  A : inb (p.ofLp 0) x (2 ^ (d + 1));  B : inb (p.ofLp 1) y (2 ^ (d + 1))
      --> C : inb (p.ofLp 2) z (2 ^ (d + 1));  t : tree (d + 1) k x y z = 0
      rw [tree] at t; split at t
      --> h✝ : ∑ a ∈ range 36, wm k a (rt (box a x y z (2 ^ (d + 1)))) ≤ cap k;  t : 0 = 0
      · exact (L A B C).trans ‹_›
      --> h✝ : ¬∑ a ∈ range 36, wm k a (rt (box a x y z (2 ^ (d + 1)))) ≤ cap k
      --> t : (if d + 1 = 0 then 1 else ∑ i ∈ range 2, ∑ j ∈ range 2, ∑ l ∈ range 2, tree (d + 1 - 1) k (x + i * 2 ^ (d + 1 - 1)) (y + j * 2 ^ (d + 1 - 1)) (z + l * 2 ^ (d + 1 - 1))) = 0
      simp only [Nat.add_one_ne_zero,if_false,Finset.sum_eq_zero_iff,Nat.add_sub_cancel] at t
      --> t : ∀ i ∈ range 2, ∀ i_1 ∈ range 2, ∀ i_2 ∈ range 2, tree d k (x + i * 2 ^ d) (y + i_1 * 2 ^ d) (z + i_2 * 2 ^ d) = 0
      obtain ⟨i,a,A⟩ := inbS A; obtain ⟨j,b,B⟩ := inbS B; obtain ⟨l,c,C⟩ := inbS C
      --> i : ℕ;  a : i ∈ range 2;  A : inb (p.ofLp 0) (x + i * 2 ^ d) (2 ^ d);  j : ℕ;  b : j ∈ range 2
      --> B : inb (p.ofLp 1) (y + j * 2 ^ d) (2 ^ d);  l : ℕ;  c : l ∈ range 2
      --> C : inb (p.ofLp 2) (z + l * 2 ^ d) (2 ^ d)
      exact ih _ _ _ A B C (t i a j b l c)
  have r t : inb t 0 (2^15) := by norm_num [inb,cl]
  exact T 15 0 0 0 (r _) (r _) (r _) (F.tr_ k hk)
end
noncomputable section
open MeasureTheory Real Numerics
open Finset (range)
open Set (Ioi Ioc Icc Ioo)
def Va (a : ℕ) (y : Space) := Vs a (bin ‖y-RR a‖) ‖y-RR a‖-Z a*(1/‖y-RR a‖)
def gr (u : Space → ℝ) (y : Space) := ∑ k, fderiv ℝ u y (ee k)^2
lemma csI {E : Type} [NormedAddCommGroup E] [MeasurableSpace E] [OpensMeasurableSpace E] {μ : Measure E} [IsFiniteMeasureOnCompacts μ] {u : E → ℝ} (s : HasCompactSupport u) (c : Continuous u) (w : E → ℝ) (h : Continuous w) : Integrable (fun x => w x*u x^2) μ := by
  simp only [sq]; /-> ⊢ Integrable (fun x => w x * (u x * u x)) μ -/ exact (h.mul (c.mul c)).integrable_of_hasCompactSupport s.mul_left.mul_left
lemma domI {E : Type} [NormedAddCommGroup E] [MeasurableSpace E] [OpensMeasurableSpace E] {μ : Measure E} {u g w : E → ℝ} (s : HasCompactSupport u) (c : Continuous u) (h : Continuous g) (p : ∀ x, g x≠0) (i : Integrable (fun x => g x*w x) μ) : Integrable (fun x => w x*u x^2) μ := by
  have k : Continuous fun x => u x/g x*u x := (c.div h p).mul c
  obtain ⟨C,b⟩ := k.bounded_above_of_compact_support s.mul_left
  --> C : ℝ;  b : ∀ (x : E), ‖u x / g x * u x‖ ≤ C
  exact (i.bdd_mul k.aestronglyMeasurable (.of_forall b)).congr (.of_forall fun x => by have := p x; dsimp only; /-> x : E;  this : g x ≠ 0  ⊢ u x / g x * u x * (g x * w x) = w x * u x ^ 2 -/ field_simp)
lemma Gz (x) : G 1 0 x≠0 := by unfold G gg; positivity
lemma atom (F : Facts) (a) : ∃ f : Fin 4 → ℕ → Space → ℝ, (∀ m k, Measurable (f m k)) ∧ (∀ m k, HI volume (fun y => f m k y^2) (cost a (el m) k)) ∧ (a<36 → ∀ u, ContDiff ℝ (⊤:ℕ∞) u → HasCompactSupport u → ∃ v, HI volume (fun y => ww 0 a (bin ‖y-RR a‖)/2*gr u y+Va a y*u y^2) v ∧ 0≤v+∑ m, ∑ k ∈ range 3, (∫ y, f m k y*u y)^2) := by
  obtain ⟨Y,Yc,Yn,H⟩ := harm
  --> Y : Fin 4 → Space → ℝ;  Yc : ∀ (m : Fin 4), Continuous (Y m)
  --> Yn : ∀ (m : Fin 4), ∫ (x : ↑Sp), Y m ↑x ^ 2 ∂sm = 1
  --> H : ∀ (f : Space → ℝ), ContDiff ℝ (↑⊤) f → have c := fun m => ∫ (x : ↑Sp), Y m ↑x * f ↑x ∂sm; have R := ∫ (x : ↑Sp), (f ↑x - ∑ m, c m * Y m ↑x) ^ 2 ∂sm; ∫ (x : ↑Sp), f ↑x ^ 2 ∂sm = R + ∑ m, c m ^ 2 ∧ 6 * R + ∑ m, ↑(el m) * (↑(el m) + 1) * c m ^ 2 ≤ ∫ (x : ↑Sp), ∑ k, (fderiv ℝ f ↑x) ((JJ k) ↑x) ^ 2 ∂sm
  let f m k (y : Space) := Fr a (el m) k ‖y‖/‖y‖^2*Y m (‖y‖⁻¹•y)
  have fm m k : Measurable (f m k) := by have := Yc m; /-> this : Continuous (Y m) -/ fun_prop
  have ns {r : ℝ} (h : 0<r) (x : Sp) : ‖r•x.1‖=r := by simp [norm_smul,h.le]
  have fe m k {r : ℝ} (h : 0<r) (x : Sp) : f m k (r•x.1)=Fr a (el m) k r/r^2*Y m x.1 := by simp only [f,ns h,inv_smul_smul₀ h.ne']
  have fn m k : HI volume (fun y => f m k (y-RR a)^2) (cost a (el m) k) := by
    refine HI.comp (f := fun y => f m k y^2) (HI.un polM (by fun_prop) ?_) (measurePreserving_sub_right volume _)
    --> ⊢ HI (sm.prod (Measure.volumeIoiPow 2)) (fun x => f m k (↑x.2 • ↑x.1) ^ 2) (cost a (el m) k)
    exact ((ci fun x => Y m x.1^2).prod ((polR _ _).2 (FrN F a (el m) k))).c (fun p => by rw [fe m k p.2.2]; ring) (by rw [Yn,one_mul])
  refine ⟨fun m k y => f m k (y-RR a),fun m k => (fm m k).comp (by fun_prop),fn,fun ha u ud us => ?_⟩
  --> ha : a < 36;  u : Space → ℝ;  ud : ContDiff ℝ (↑⊤) u;  us : HasCompactSupport u
  --> ⊢ ∃ v, … ∧ 0 ≤ v + ∑ m, ∑ k ∈ range 3, (∫ (y : Space), (fun m k y => f m k (y - RR a)) m k y * u y) ^ 2
  have uc := ud.continuous; have dc := ud.continuous_fderiv (by simp)
  --> uc : Continuous u;  dc : Continuous (fderiv ℝ u)
  have du := ud.differentiable (by simp)
  --> du : Differentiable ℝ u
  have gc : Continuous (gr u) := by unfold gr; /-> ⊢ Continuous fun y => ∑ k, (fderiv ℝ u y) (ee k) ^ 2 -/ fun_prop
  have I : Integrable fun y => ww 0 a (bin ‖y-RR a‖)/2*gr u y+Va a y*u y^2 := by
    refine binI (fun j y => ww 0 a j/2*gr u y+(Vs a j ‖y-RR a‖-Z a*(1/‖y-RR a‖))*u y^2) (fun y => ‖y-RR a‖) (by fun_prop) fun j => ?_
    --> j : ℕ
    --> ⊢ Integrable (fun y => ww 0 a j / 2 * gr u y + (Vs a j ‖y - RR a‖ - ↑(Z a) * (1 / ‖y - RR a‖)) * u y ^ 2) volume
    simp only [gr,Finset.mul_sum,sub_mul,mul_assoc]
    --> ⊢ Integrable (fun y => ∑ i, ww 0 a j / 2 * (fderiv ℝ u y) (ee i) ^ 2 + (Vs a j ‖y - RR a‖ * u y ^ 2 - ↑(Z a) * (1 / ‖y - RR a‖ * u y ^ 2))) volume
    exact (integrable_finset_sum _ fun k _ => csI (us.fderiv_apply ℝ _) (by fun_prop) _ continuous_const).add ((csI us uc _ (by fun_prop)).sub ((domI us uc (Gd 1 0).continuous Gz (GC one_pos 0 (RR a)).1).const_mul _))
  refine ⟨_,hi I,?_⟩
  --> ⊢ 0 ≤ (∫ (x : Space), ww 0 a (bin ‖x - RR a‖) / 2 * gr u x + Va a x * u x ^ 2) + …
  let U (r : ℝ) (x : Space) := u (RR a+r•x)
  let D (r : ℝ) (x : Space) := fderiv ℝ u (RR a+r•x) x
  have UD x r : HasDerivAt (U · x) (D r x) r := ((du _).hasFDerivAt.comp_hasDerivAt r (((hasDerivAt_id' r).smul_const x).const_add (RR a))).congr_deriv (by simp [D])
  obtain ⟨c,ce⟩ : ∃ c : Fin 4 → ℝ → ℝ, c=fun m r => ∫ x, Y m x.1*U r x.1 ∂sm := ⟨_,rfl⟩
  obtain ⟨d,de⟩ : ∃ c : Fin 4 → ℝ → ℝ, c=fun m r => ∫ x, Y m x.1*D r x.1 ∂sm := ⟨_,rfl⟩
  have c1 m : Continuous (c m) := by rw [ce]; /-> ⊢ Continuous ((fun m r => ∫ (x : ↑Sp), Y m ↑x * U r ↑x ∂sm) m) -/ exact parC (by fun_prop)
  have d1 m : Continuous (d m) := by rw [de]; /-> ⊢ Continuous ((fun m r => ∫ (x : ↑Sp), Y m ↑x * D r ↑x ∂sm) m) -/ exact parC (by fun_prop)
  have cd m r : HasDerivAt (c m) (d m r) r := by rw [ce,de]; /-> ⊢ HasDerivAt ((fun m r => ∫ (x : ↑Sp), Y m ↑x * U r ↑x ∂sm) m) ((fun m r => ∫ (x : ↑Sp), Y m ↑x * D r ↑x ∂sm) m r) r -/ exact parD (fun x r => (UD x.1 r).const_mul (Y m x.1)) (by fun_prop) (by fun_prop) r
  have Y1 m k : ∫ y, f m k (y-RR a)*u y=yy a (el m) k nr (c m) := by
    have i : Integrable fun y => f m k (y-RR a)*u y := ((memLp_two_iff_integrable_sq ((fm m k).comp (measurable_sub_const _)).aestronglyMeasurable).2 (fn m k).1).integrable_mul (uc.memLp_of_hasCompactSupport (p := 2) us)
    refine (((hi i).comp (measurePreserving_add_left volume (RR a))).pol.ae (mpp.mono fun r h => ?_)).2.symm.trans (FrI F a (el m) k fun i _ => ii _ _ (c m)).2
    --> r : ℝ;  h : 0 < r
    --> ⊢ r ^ 2 * ∫ (x : ↑Sp), f m k (RR a + r • ↑x - RR a) * u (RR a + r • ↑x) ∂sm = Fr a (el m) k r * c m r
    simp only [add_sub_cancel_left,fe m k h,mul_assoc,integral_const_mul,ce,U]; /-> ⊢ r ^ 2 * (Fr a (el m) k r / r ^ 2 * ∫ (a_1 : ↑Sp), Y m ↑a_1 * u (RR a + r • ↑a_1) ∂sm) = Fr a (el m) k r * ∫ (x : ↑Sp), Y m ↑x * u (RR a + r • ↑x) ∂sm -/ field_simp
  simp only [Y1]
  --> ⊢ 0 ≤ … + ∑ x, ∑ x_1 ∈ range 3, yy a (el x) x_1 nr (c x) ^ 2
  let Q j (p : Sp × ℝ) := den a 2 j p.2 (U p.2 p.1.1-∑ m, c m p.2*Y m p.1.1) (D p.2 p.1.1-∑ m, d m p.2*Y m p.1.1)
  have QI := hi (binI (μ := sm.prod (mi 0 6)) Q Prod.snd measurable_snd fun j => by
    --> j : ℕ  ⊢ Integrable (Q j) (sm.prod (mi 0 6))
    have : Continuous (Q j) := by unfold Q den; /-> ⊢ Continuous fun p => ww 0 a j * p.2 ^ 2 / 2 * (D p.2 ↑p.1 - ∑ m, d m p.2 * Y m ↑p.1) ^ 2 + (p.2 * (p.2 * Vs a j p.2 - ↑(Z a)) + ↑2 * (↑2 + 1) / 2 * ww 0 a j) * (U p.2 ↑p.1 - ∑ m, c m p.2 * Y m ↑p.1) ^ 2 -/ fun_prop
    rw [← Measure.restrict_univ (μ := sm),Measure.prod_restrict]
    --> ⊢ Integrable (Q j) ((sm.prod volume).restrict (Set.univ ×ˢ Ioc 0 6))
    exact (this.continuousOn.integrableOn_compact (isCompact_univ.prod isCompact_Icc)).mono_set (Set.prod_mono le_rfl Set.Ioc_subset_Icc_self))
  --> QI : HI (sm.prod (mi 0 6)) (fun x => Q (bin x.2) x) (∫ (x : ↑Sp × ℝ), Q (bin x.2) x ∂sm.prod (mi 0 6))
  have Q0 := QI.l.nn fun x => by
    --> x : ↑Sp  ⊢ 0 ≤ ∫ (y : ℝ), Q (bin (x, y).2) (x, y) ∂mi 0 6
    have := radial F ha (l := 2) (by omega) (fun r => (UD x.1 r).fun_sub (HasDerivAt.fun_sum (u := Finset.univ) fun m _ => (cd m r).mul_const (Y m x.1))) (by fun_prop)
    --> this : 0 ≤ ∫ (r : ℝ), den a 2 (bin r) r (U r ↑x - ∑ i, c i r * Y i ↑x) (D r ↑x - ∑ i, d i r * Y i ↑x) ∂mi 0 6 + ∑ k ∈ range 3, (yy a 2 k nr fun i => U i ↑x - ∑ i_1, c i_1 i * Y i_1 ↑x) ^ 2
    rwa [Finset.sum_eq_zero (s := range 3),add_zero] at this
    --> ⊢ ∀ x_1 ∈ range 3, (yy a 2 x_1 nr fun i => U i ↑x - ∑ i_1, c i_1 i * Y i_1 ↑x) ^ 2 = 0
    intro k hk; rw [yy,Finset.sum_eq_zero (s := range nr)]; /-> k : ℕ;  hk : k ∈ range 3  ⊢ 0 ^ 2 = 0 -/ simp
    --> k : ℕ;  hk : k ∈ range 3
    --> ⊢ ∀ x_1 ∈ range nr, ff a 2 k x_1 * ∫ (r : ℝ), U r ↑x - ∑ i, c i r * Y i ↑x ∂mi (rr x_1) (rr (x_1 + 1)) = 0
    intro i h; /-> i : ℕ;  h : i ∈ range nr  ⊢ ff a 2 k i * ∫ (r : ℝ), U r ↑x - ∑ i, c i r * Y i ↑x ∂mi (rr i) (rr (i + 1)) = 0 -/ rw [F.ff_ a ha k (mr hk) i (mr h),zero_mul]
  --> Q0 : 0 ≤ ∫ (x : ↑Sp × ℝ), Q (bin x.2) x ∂sm.prod (mi 0 6)
  have C0 := Finset.sum_nonneg (s := Finset.univ) fun m _ => radial F ha (l := el m) (by unfold el; split_ifs <;> omega) (cd m) (d1 m)
  --> C0 : 0 ≤ ∑ i, (∫ (r : ℝ), den a (el i) (bin r) r (c i r) (d i r) ∂mi 0 6 + ∑ k ∈ range 3, yy a (el i) k nr (c i) ^ 2)
  rw [Finset.sum_add_distrib] at C0
  --> C0 : 0 ≤ ∑ x, ∫ (r : ℝ), den a (el x) (bin r) r (c x r) (d x r) ∂mi 0 6 + ∑ x, ∑ k ∈ range 3, yy a (el x) k nr (c x) ^ 2
  have E := ((hi I).comp (measurePreserving_add_left volume (RR a))).pol.ae (g := fun r => ww 0 a (bin r)/2*(∫ x, r^2*gr u (RR a+r•x.1) ∂sm)+r*(r*Vs a (bin r) r-Z a)*∫ x, U r x.1^2 ∂sm) (mpp.mono fun r h => by
    --> r : ℝ;  h : 0 < r
    --> ⊢ r ^ 2 * ∫ (x : ↑Sp), ww 0 a (bin ‖RR a + r • ↑x - RR a‖) / 2 * gr u (RR a + r • ↑x) + Va a (RR a + r • ↑x) * u (RR a + r • ↑x) ^ 2 ∂sm = ww 0 a (bin r) / 2 * ∫ (x : ↑Sp), r ^ 2 * gr u (RR a + r • ↑x) ∂sm + r * (r * Vs a (bin r) r - ↑(Z a)) * ∫ (x : ↑Sp), U r ↑x ^ 2 ∂sm
    simp only [Va,add_sub_cancel_left,ns h]
    --> ⊢ r ^ 2 * ∫ (x : ↑Sp), ww 0 a (bin r) / 2 * gr u (RR a + r • ↑x) + (Vs a (bin r) r - ↑(Z a) * (1 / r)) * u (RR a + r • ↑x) ^ 2 ∂sm = …
    rw [(((ci fun x => gr u (RR a+r•x.1)).mul _).add ((ci fun x => u (RR a+r•x.1)^2).mul _)).2,integral_const_mul]; simp only [U]; /-> ⊢ r ^ 2 * (ww 0 a (bin r) / 2 * ∫ (x : ↑Sp), gr u (RR a + r • ↑x) ∂sm + (Vs a (bin r) r - ↑(Z a) * (1 / r)) * ∫ (x : ↑Sp), u (RR a + r • ↑x) ^ 2 ∂sm) = ww 0 a (bin r) / 2 * (r ^ 2 * ∫ (x : ↑Sp), gr u (RR a + r • ↑x) ∂sm) + r * (r * Vs a (bin r) r - ↑(Z a)) * ∫ (x : ↑Sp), u (RR a + r • ↑x) ^ 2 ∂sm -/ field_simp)
  --> E : HI mp (fun r => ww 0 a (bin r) / 2 * ∫ (x : ↑Sp), r ^ 2 * gr u (RR a + r • ↑x) ∂sm + r * (r * Vs a (bin r) r - ↑(Z a)) * ∫ (x : ↑Sp), U r ↑x ^ 2 ∂sm) (∫ (x : Space), ww 0 a (bin ‖x - RR a‖) / 2 * gr u x + Va a x * u x ^ 2)
  have A := (QI.r.add (HI.sum Finset.univ fun m _ => hi (denI a (el m) 0 6 (c1 m) (d1 m)))).le (hi (IntegrableOn.mono_set E.1 Set.Ioc_subset_Ioi_self)) (.of_forall fun r => by
    --> r : ℝ
    --> ⊢ ∫ (x : ↑Sp), Q (bin (x, r).2) (x, r) ∂sm + ∑ i, den a (el i) (bin r) r (c i r) (d i r) ≤ ww 0 a (bin r) / 2 * ∫ (x : ↑Sp), r ^ 2 * gr u (RR a + r • ↑x) ∂sm + r * (r * Vs a (bin r) r - ↑(Z a)) * ∫ (x : ↑Sp), U r ↑x ^ 2 ∂sm
    obtain ⟨h1,h2⟩ := H (U r) (by fun_prop)
    --> h1 : ∫ (x : ↑Sp), U r ↑x ^ 2 ∂sm = ∫ (x : ↑Sp), (U r ↑x - ∑ m, (fun m => ∫ (x : ↑Sp), Y m ↑x * U r ↑x ∂sm) m * Y m ↑x) ^ 2 ∂sm + ∑ m, (fun m => ∫ (x : ↑Sp), Y m ↑x * U r ↑x ∂sm) m ^ 2
    --> h2 : 6 * ∫ (x : ↑Sp), (U r ↑x - ∑ m, (fun m => ∫ (x : ↑Sp), Y m ↑x * U r ↑x ∂sm) m * Y m ↑x) ^ 2 ∂sm + ∑ m, ↑(el m) * (↑(el m) + 1) * (fun m => ∫ (x : ↑Sp), Y m ↑x * U r ↑x ∂sm) m ^ 2 ≤ ∫ (x : ↑Sp), ∑ k, (fderiv ℝ (U r) ↑x) ((JJ k) ↑x) ^ 2 ∂sm
    obtain ⟨h3,-⟩ := H (D r) (((ud.fderiv_right (m := (⊤:ℕ∞)) (by simp)).comp (by fun_prop)).clm_apply contDiff_id)
    --> h3 : ∫ (x : ↑Sp), D r ↑x ^ 2 ∂sm = ∫ (x : ↑Sp), (D r ↑x - ∑ m, (fun m => ∫ (x : ↑Sp), Y m ↑x * D r ↑x ∂sm) m * Y m ↑x) ^ 2 ∂sm + ∑ m, (fun m => ∫ (x : ↑Sp), Y m ↑x * D r ↑x ∂sm) m ^ 2
    have e x v : fderiv ℝ (U r) x v=r*fderiv ℝ u (RR a+r•x) v := by
      have : HasFDerivAt (U r) _ x := (du _).hasFDerivAt.comp x (((hasFDerivAt_id x).const_smul r).const_add (RR a))
      --> this : HasFDerivAt (U r) (fderiv ℝ u (RR a + r • x) ∘SL (r • ContinuousLinearMap.id ℝ Space)) x
      rw [this.fderiv]; /-> ⊢ (fderiv ℝ u (RR a + r • x) ∘SL (r • ContinuousLinearMap.id ℝ Space)) v = r * (fderiv ℝ u (RR a + r • x)) v -/ simp
    have ce' m := (congrFun₂ ce m r).symm; have de' m := (congrFun₂ de m r).symm
    --> ce' : ∀ (m : Fin 4), ∫ (x : ↑Sp), Y m ↑x * U r ↑x ∂sm = c m r
    --> de' : ∀ (m : Fin 4), ∫ (x : ↑Sp), Y m ↑x * D r ↑x ∂sm = d m r
    simp only [e,ce',de'] at h1 h2 h3
    --> h1 : ∫ (x : ↑Sp), U r ↑x ^ 2 ∂sm = ∫ (x : ↑Sp), (U r ↑x - ∑ x_1, c x_1 r * Y x_1 ↑x) ^ 2 ∂sm + ∑ x, c x r ^ 2
    --> h2 : 6 * ∫ (x : ↑Sp), (U r ↑x - ∑ x_1, c x_1 r * Y x_1 ↑x) ^ 2 ∂sm + ∑ x, ↑(el x) * (↑(el x) + 1) * c x r ^ 2 ≤ ∫ (x : ↑Sp), ∑ x_1, (r * (fderiv ℝ u (RR a + r • ↑x)) ((JJ x_1) ↑x)) ^ 2 ∂sm
    --> h3 : ∫ (x : ↑Sp), D r ↑x ^ 2 ∂sm = ∫ (x : ↑Sp), (D r ↑x - ∑ x_1, d x_1 r * Y x_1 ↑x) ^ 2 ∂sm + ∑ x, d x r ^ 2
    have h4 := ((((ci fun x => D r x.1^2).mul (r^2)).add (ci fun x => ∑ k, (r*fderiv ℝ u (RR a+r•x.1) (JJ k x.1))^2)).c (g := fun x => r^2*gr u (RR a+r•x.1)) (fun x => by
      --> x : ↑Sp
      --> ⊢ r ^ 2 * D r ↑x ^ 2 + ∑ k, (r * (fderiv ℝ u (RR a + r • ↑x)) ((JJ k) ↑x)) ^ 2 = r ^ 2 * gr u (RR a + r • ↑x)
      simp only [D,gr]; generalize fderiv ℝ u _=L
      --> L : Space →L[ℝ] ℝ  ⊢ r ^ 2 * L ↑x ^ 2 + ∑ k, (r * L ((JJ k) ↑x)) ^ 2 = r ^ 2 * ∑ k, L (ee k) ^ 2
      have : L x.1=L (x.1 0•ee 0+x.1 1•ee 1+x.1 2•ee 2) := by congr 1; ext j; /-> j : Fin 3  ⊢ (↑x).ofLp j = ((↑x).ofLp 0 • ee 0 + (↑x).ofLp 1 • ee 1 + (↑x).ofLp 2 • ee 2).ofLp j -/ fin_cases j <;> simp
      rw [this]; simp [Fin.sum_univ_three,JJ]
      --> ⊢ r ^ 2 * ((↑x).ofLp 0 * L (ee 0) + (↑x).ofLp 1 * L (ee 1) + (↑x).ofLp 2 * L (ee 2)) ^ 2 + ((r * ((↑x).ofLp 0 * L (ee 1) - (↑x).ofLp 1 * L (ee 0))) ^ 2 + (r * ((↑x).ofLp 1 * L (ee 2) - (↑x).ofLp 2 * L (ee 1))) ^ 2 + (r * ((↑x).ofLp 2 * L (ee 0) - (↑x).ofLp 0 * L (ee 2))) ^ 2) = r ^ 2 * (L (ee 0) ^ 2 + L (ee 1) ^ 2 + L (ee 2) ^ 2)
      linear_combination r^2*(L (ee 0)^2+L (ee 1)^2+L (ee 2)^2)*spn x) rfl).2
    --> h4 : ∫ (x : ↑Sp), r ^ 2 * gr u (RR a + r • ↑x) ∂sm = r ^ 2 * ∫ (x : ↑Sp), D r ↑x ^ 2 ∂sm + ∫ (x : ↑Sp), ∑ k, (r * (fderiv ℝ u (RR a + r • ↑x)) ((JJ k) ↑x)) ^ 2 ∂sm
    simp only [Q,den]
    --> ⊢ ∫ (x : ↑Sp), ww 0 a (bin r) * r ^ 2 / 2 * (D r ↑x - ∑ x_1, d x_1 r * Y x_1 ↑x) ^ 2 + (r * (r * Vs a (bin r) r - ↑(Z a)) + ↑2 * (↑2 + 1) / 2 * ww 0 a (bin r)) * (U r ↑x - ∑ x_1, c x_1 r * Y x_1 ↑x) ^ 2 ∂sm + ∑ i, (ww 0 a (bin r) * r ^ 2 / 2 * d i r ^ 2 + (r * (r * Vs a (bin r) r - ↑(Z a)) + ↑(el i) * (↑(el i) + 1) / 2 * ww 0 a (bin r)) * c i r ^ 2) ≤ …
    rw [h4,h1,h3,(((ci fun x => (D r x.1-∑ m, d m r*Y m x.1)^2).mul _).add ((ci fun x => (U r x.1-∑ m, c m r*Y m x.1)^2).mul _)).2]
    have := mul_le_mul_of_nonneg_left h2 (wwN 0 a (bin r))
    --> this : ww 0 a (bin r) * (6 * ∫ (x : ↑Sp), (U r ↑x - ∑ x_1, c x_1 r * Y x_1 ↑x) ^ 2 ∂sm + ∑ x, ↑(el x) * (↑(el x) + 1) * c x r ^ 2) ≤ ww 0 a (bin r) * ∫ (x : ↑Sp), ∑ x_1, (r * (fderiv ℝ u (RR a + r • ↑x)) ((JJ x_1) ↑x)) ^ 2 ∂sm
    --> ⊢ (long)
    simp only [Fin.sum_univ_four,Nat.cast_ofNat] at this ⊢; /-> this : ww 0 a (bin r) * (6 * ∫ (x : ↑Sp), (U r ↑x - (c 0 r * Y 0 ↑x + c 1 r * Y 1 ↑x + c 2 r * Y 2 ↑x + c 3 r * Y 3 ↑x)) ^ 2 ∂sm + (↑(el 0) * (↑(el 0) + 1) * c 0 r ^ 2 + ↑(el 1) * (↑(el 1) + 1) * c 1 r ^ 2 + ↑(el 2) * (↑(el 2) + 1) * c 2 r ^ 2 + ↑(el 3) * (↑(el 3) + 1) * c 3 r ^ 2)) ≤ …  ⊢ (long) -/ linarith)
  --> A : ∫ (x : ↑Sp × ℝ), Q (bin x.2) x ∂sm.prod (mi 0 6) + ∑ i, ∫ (x : ℝ), den a (el i) (bin x) x (c i x) (d i x) ∂mi 0 6 ≤ ∫ (x : ℝ), ww 0 a (bin x) / 2 * ∫ (x_1 : ↑Sp), x ^ 2 * gr u (RR a + x • ↑x_1) ∂sm + x * (x * Vs a (bin x) x - ↑(Z a)) * ∫ (x_1 : ↑Sp), U x ↑x_1 ^ 2 ∂sm ∂mi 0 6
  have B := E.2
  --> B : ∫ (x : ℝ), ww 0 a (bin x) / 2 * ∫ (x_1 : ↑Sp), x ^ 2 * gr u (RR a + x • ↑x_1) ∂sm + x * (x * Vs a (bin x) x - ↑(Z a)) * ∫ (x_1 : ↑Sp), U x ↑x_1 ^ 2 ∂sm ∂mp = ∫ (x : Space), ww 0 a (bin ‖x - RR a‖) / 2 * gr u x + Va a x * u x ^ 2
  rw [mp,← Set.Ioc_union_Ioi_eq_Ioi (show (0:ℝ)≤6 by norm_num),setIntegral_union Set.Ioc_disjoint_Ioi_same measurableSet_Ioi (IntegrableOn.mono_set E.1 Set.Ioc_subset_Ioi_self) (IntegrableOn.mono_set E.1 (Set.Ioi_subset_Ioi (by norm_num)))] at B
  --> B : ∫ (x : ℝ) in Ioc 0 6, … ∂volume + ∫ (x : ℝ) in Ioi 6, ww 0 a (bin x) / 2 * ∫ (x_1 : ↑Sp), x ^ 2 * gr u (RR a + x • ↑x_1) ∂sm + x * (x * Vs a (bin x) x - ↑(Z a)) * ∫ (x_1 : ↑Sp), U x ↑x_1 ^ 2 ∂sm ∂volume = …
  have := (A.trans (le_add_of_nonneg_right (setIntegral_nonneg measurableSet_Ioi fun r (h : 6<r) => by
    --> r : ℝ;  h : 6 < r
    --> ⊢ 0 ≤ ww 0 a (bin r) / 2 * ∫ (x : ↑Sp), r ^ 2 * gr u (RR a + r • ↑x) ∂sm + r * (r * Vs a (bin r) r - ↑(Z a)) * ∫ (x : ↑Sp), U r ↑x ^ 2 ∂sm
    have := tail F ha h; have := wwN 0 a (bin r); have : 0<r := by linarith
    unfold gr; positivity))).trans_eq B
  --> this : ∫ (x : ↑Sp × ℝ), Q (bin x.2) x ∂sm.prod (mi 0 6) + ∑ i, ∫ (x : ℝ), den a (el i) (bin x) x (c i x) (d i x) ∂mi 0 6 ≤ ∫ (x : Space), ww 0 a (bin ‖x - RR a‖) / 2 * gr u x + Va a x * u x ^ 2
  linarith
def UU (y : Space) := ∑ a ∈ range 36, Va a y
def XB := ∀ a<36, X a 0≤32768 ∧ X a 1≤32768 ∧ X a 2≤32768
lemma oneB (F : Facts) (hX : XB) : ∃ f : ℕ → Fin 4 → ℕ → Space → ℝ, (∀ a m k, Measurable (f a m k)) ∧ (∀ a m k, HI volume (fun y => f a m k y^2) (cost a (el m) k)) ∧ ∀ u, ContDiff ℝ (⊤:ℕ∞) u → HasCompactSupport u → 0≤(∫ y, 1/2*gr u y+UU y*u y^2)+∑ a ∈ range 36, ∑ m, ∑ k ∈ range 3, (∫ y, f a m k y*u y)^2 := by
  choose f A B C using atom F
  --> f : ℕ → Fin 4 → ℕ → Space → ℝ;  A : ∀ (a : ℕ) (m : Fin 4) (k : ℕ), Measurable (f a m k)
  --> B : ∀ (a : ℕ) (m : Fin 4) (k : ℕ), HI volume (fun y => f a m k y ^ 2) (cost a (el m) k)
  --> C : ∀ a < 36, ∀ (u : Space → ℝ), ContDiff ℝ (↑⊤) u → HasCompactSupport u → ∃ v, HI volume (fun y => ww 0 a (bin ‖y - RR a‖) / 2 * gr u y + Va a y * u y ^ 2) v ∧ 0 ≤ v + ∑ m, ∑ k ∈ range 3, (∫ (y : Space), f a m k y * u y) ^ 2
  refine ⟨f,A,B,fun u d s => ?_⟩
  --> u : Space → ℝ;  d : ContDiff ℝ (↑⊤) u;  s : HasCompactSupport u
  choose! v I p using fun a (h : a∈range 36) => C a (mr h) u d s
  --> v : ℕ → ℝ
  --> I : ∀ a ∈ range 36, HI volume (fun y => ww 0 a (bin ‖y - RR a‖) / 2 * gr u y + Va a y * u y ^ 2) (v a)
  --> p : ∀ a ∈ range 36, 0 ≤ v a + ∑ m, ∑ k ∈ range 3, (∫ (y : Space), f a m k y * u y) ^ 2
  have dc := d.continuous_fderiv (by simp)
  --> dc : Continuous (fderiv ℝ u)
  have g (c : ℝ) : Integrable fun y => c*gr u y := by
    simp only [gr,Finset.mul_sum]; /-> ⊢ Integrable (fun y => ∑ i, c * (fderiv ℝ u y) (ee i) ^ 2) volume -/ exact integrable_finset_sum _ fun k _ => csI (s.fderiv_apply ℝ _) (by fun_prop) _ continuous_const
  have J := (hi (g (1/2))).sub (HI.sum (range 36) fun a _ => hi (binI _ (fun y => ‖y-RR a‖) (by fun_prop) fun j => g (ww 0 a j/2)))
  --> J : HI volume (fun x => 1 / 2 * gr u x - ∑ i ∈ range 36, ww 0 i (bin ‖x - RR i‖) / 2 * gr u x) ((∫ (x : Space), 1 / 2 * gr u x) - ∑ i ∈ range 36, ∫ (x : Space), ww 0 i (bin ‖x - RR i‖) / 2 * gr u x)
  have j := J.nn fun y => by
    --> y : Space  ⊢ 0 ≤ 1 / 2 * gr u y - ∑ i ∈ range 36, ww 0 i (bin ‖y - RR i‖) / 2 * gr u y
    have := grid F hX 0 (by omega) y
    --> this : ∑ a ∈ range 36, ww 0 a (bin ‖y - RR a‖) ≤ ↑(cap 0) / 100000000
    rw [F.ba_.2.2.2.2] at this; norm_num at this
    --> this : ∑ a ∈ range 36, ww 0 a (bin ‖y - RR a‖) ≤ 1
    rw [← Finset.sum_mul,← Finset.sum_div,sub_nonneg]; unfold gr; /-> ⊢ (∑ i ∈ range 36, ww 0 i (bin ‖y - RR i‖)) / 2 * ∑ k, (fderiv ℝ u y) (ee k) ^ 2 ≤ 1 / 2 * ∑ k, (fderiv ℝ u y) (ee k) ^ 2 -/ gcongr
  --> j : 0 ≤ (∫ (x : Space), 1 / 2 * gr u x) - ∑ i ∈ range 36, ∫ (x : Space), ww 0 i (bin ‖x - RR i‖) / 2 * gr u x
  have P := Finset.sum_nonneg p
  --> P : 0 ≤ ∑ i ∈ range 36, (v i + ∑ m, ∑ k ∈ range 3, (∫ (y : Space), f i m k y * u y) ^ 2)
  rw [Finset.sum_add_distrib] at P
  --> P : 0 ≤ ∑ x ∈ range 36, v x + ∑ x ∈ range 36, ∑ m, ∑ k ∈ range 3, (∫ (y : Space), f x m k y * u y) ^ 2
  rw [((J.add (HI.sum _ I)).c (g := fun y => 1/2*gr u y+UU y*u y^2) (fun y => by rw [UU,Finset.sum_mul,Finset.sum_add_distrib]; ring) rfl).2]; /-> ⊢ 0 ≤ ((∫ (x : Space), 1 / 2 * gr u x) - ∑ i ∈ range 36, ∫ (x : Space), ww 0 i (bin ‖x - RR i‖) / 2 * gr u x) + ∑ i ∈ range 36, v i + … -/ linarith
end
noncomputable section
open MeasureTheory Real Numerics
open Finset (range)
open Set (Ioi Ioc Icc Ioo)
open scoped InnerProductSpace
lemma iup {n} (i : Fin (n+1)) (y z : Space) (x : Cf n) : Function.update (i.insertNth y x : Cf (n+1)) i z=i.insertNth z x := by simp
lemma exM {n} (i : Fin (n+1)) : MeasurePreserving (fun p : Space × Cf (n+1) => (p.2 i,Function.update p.2 i p.1)) (volume.prod volume) (volume.prod volume) := by
  have A := measurePreserving_prodAssoc (volume : Measure Space) (volume : Measure Space) (volume : Measure (Cf n))
  --> A : MeasurePreserving (⇑MeasurableEquiv.prodAssoc) ((volume.prod volume).prod volume) (volume.prod (volume.prod volume))
  have I := MeasurePreserving.id (volume : Measure Space)
  --> I : MeasurePreserving id volume volume
  convert (I.prod (ins i)).comp (A.comp ((Measure.measurePreserving_swap.prod (.id _)).comp (A.symm.comp (I.prod (spl i))))) using 1
  --> ⊢ … = (Prod.map id fun p => i.insertNth p.1 p.2) ∘ ⇑MeasurableEquiv.prodAssoc ∘ Prod.map Prod.swap id ∘ ⇑MeasurableEquiv.prodAssoc.symm ∘ Prod.map id fun x => (x i, fun k => x (i.succAbove k))
  funext p; /-> p : Space × Cf (n + 1)  ⊢ (p.2 i, Function.update p.2 i p.1) = (… ∘ …) p -/ exact Prod.ext rfl (Fin.insertNth_removeNth i p.1 p.2).symm
lemma bess {H : Type} [NormedAddCommGroup H] [InnerProductSpace ℝ H] (S : Finset (Fin 148)) (a : H) (b : Fin 148 → H) (n : ∀ i, ⟪b i,b i⟫_ℝ=⟪a,a⟫_ℝ) (o : ∀ i∈S, ∀ j∈S, i≠j → ⟪b i,b j⟫_ℝ= -⟪a,b j⟫_ℝ) : ∑ i ∈ S, ⟪a,b i⟫_ℝ ≤ ⟪a,a⟫_ℝ := by
  have h := real_inner_self_nonneg (x := a-∑ i ∈ S, b i)
  --> h : 0 ≤ ⟪a - ∑ i ∈ S, b i, a - ∑ i ∈ S, b i⟫_ℝ
  have e : ⟪∑ i ∈ S, b i,∑ i ∈ S, b i⟫_ℝ=∑ i ∈ S, ∑ j ∈ S, ((if i=j then ⟪a,a⟫_ℝ+⟪a,b j⟫_ℝ else 0)-⟪a,b j⟫_ℝ) := by
    rw [sum_inner]; sc i p; rw [inner_sum]; sc j q
    --> i : Fin 148;  p : i ∈ S;  j : Fin 148;  q : j ∈ S
    --> ⊢ ⟪b i, b j⟫_ℝ = (if i = j then ⟪a, a⟫_ℝ + ⟪a, b j⟫_ℝ else 0) - ⟪a, b j⟫_ℝ
    split_ifs with e
    --> e : i = j  ⊢ ⟪b i, b j⟫_ℝ = ⟪a, a⟫_ℝ + ⟪a, b j⟫_ℝ - ⟪a, b j⟫_ℝ
    · rw [e,n]; /-> ⊢ ⟪a, a⟫_ℝ = ⟪a, a⟫_ℝ + ⟪a, b j⟫_ℝ - ⟪a, b j⟫_ℝ -/ ring
    --> e : ¬i = j  ⊢ ⟪b i, b j⟫_ℝ = 0 - ⟪a, b j⟫_ℝ
    · rw [o i p j q e]; /-> ⊢ -⟪a, b j⟫_ℝ = 0 - ⟪a, b j⟫_ℝ -/ ring
  rw [real_inner_sub_sub_self,e,inner_sum] at h
  --> h : 0 ≤ ⟪a, a⟫_ℝ - 2 * ∑ i ∈ S, ⟪a, b i⟫_ℝ + ∑ i ∈ S, ∑ j ∈ S, ((if i = j then ⟪a, a⟫_ℝ + ⟪a, b j⟫_ℝ else 0) - ⟪a, b j⟫_ℝ)
  simp only [Finset.sum_sub_distrib,Finset.sum_ite_eq,Finset.sum_ite_mem,Finset.inter_self,Finset.sum_add_distrib,Finset.sum_const,nsmul_eq_mul] at h
  --> h : 0 ≤ ⟪a, a⟫_ℝ - 2 * ∑ i ∈ S, ⟪a, b i⟫_ℝ + (↑S.card * ⟪a, a⟫_ℝ + ∑ i ∈ S, ⟪a, b i⟫_ℝ - ↑S.card * ∑ i ∈ S, ⟪a, b i⟫_ℝ)
  have : (0:ℝ)≤S.card := by positivity
  nlinarith
lemma pauliB {ψ : Cf 148 → ℝ} (c : Continuous ψ) (p : Pauli 74 ψ) (n : HI volume (fun x => ψ x^2) 1) {f : Space → ℝ} {v} (m : Measurable f) (h : HI volume (fun y => f y^2) v) : ∃ w≤v*2, HI volume (fun x : Cf 147 => ∑ i : Fin 148, (∫ y, f y*ψ (i.insertNth y x))^2) w := by
  let g (p : Space × Cf 148) := f p.1*ψ p.2
  let T (i : Fin 148) (p : Space × Cf 148) := (p.2 i,Function.update p.2 i p.1)
  have N : HI (volume.prod volume) (fun p => g p*g p) v := (h.prod n).c (fun p => by simp only [g]; ring) (mul_one _)
  have a : MemLp g 2 (volume.prod volume) := (memLp_two_iff_integrable_sq (Measurable.aestronglyMeasurable (by fun_prop))).2 (by simpa only [sq] using N.1)
  have b i : MemLp (fun p => g (T i p)) 2 (volume.prod volume) := a.comp_measurePreserving (exM i)
  have ip {f g : Space × Cf 148 → ℝ} (a : MemLp f 2 (volume.prod volume)) (b : MemLp g 2 (volume.prod volume)) : ⟪a.toLp,b.toLp⟫_ℝ=∫ p, f p*g p ∂volume.prod volume := by
    rw [L2.inner_def]; apply integral_congr_ae
    --> ⊢ (fun a_1 => ⟪↑↑(MemLp.toLp f a) a_1, ↑↑(MemLp.toLp g b) a_1⟫_ℝ) =ᵐ[volume.prod volume] fun a => f a * g a
    filter_upwards [a.coeFn_toLp,b.coeFn_toLp] with x a b; /-> x : Space × Cf 148;  a : ↑↑(MemLp.toLp f a✝) x = f x;  b : ↑↑(MemLp.toLp g b✝) x = g x  ⊢ ⟪↑↑(MemLp.toLp f a✝) x, ↑↑(MemLp.toLp g b✝) x⟫_ℝ = f x * g x -/ simp [a,b,mul_comm]
  have K (S : Finset (Fin 148)) (s : ∀ i∈S, ∀ j∈S, (i.val<74 ↔ j.val<74)) := bess S a.toLp (fun i => (b i).toLp) (fun i => by rw [ip,ip,N.2]; exact (N.comp (exM i)).2) (fun i u j w e => by
    --> S : Finset (Fin 148);  s : ∀ i ∈ S, ∀ j ∈ S, ↑i < 74 ↔ ↑j < 74;  i : Fin 148;  u : i ∈ S;  j : Fin 148
    --> w : j ∈ S;  e : i ≠ j
    --> ⊢ ⟪MemLp.toLp (fun p => g (T i p)) ⋯, MemLp.toLp (fun p => g (T j p)) ⋯⟫_ℝ = -⟪MemLp.toLp g a, MemLp.toLp (fun p => g (T j p)) ⋯⟫_ℝ
    rw [ip,ip,← integral_neg]
    --> ⊢ ∫ (p : Space × Cf 148), g (T i p) * g (T j p) ∂volume.prod volume = ∫ (a : Space × Cf 148), -(g a * g (T j a)) ∂volume.prod volume
    refine (((hi ((b i).integrable_mul (b j))).comp (exM i)).c (fun q => ?_) rfl).2.symm
    --> q : Space × Cf (147 + 1)
    --> ⊢ ((fun p => g (T i p)) * fun p => g (T j p)) (q.2 i, Function.update q.2 i q.1) = -(g q * g (T j q))
    have : Function.update (Function.update q.2 i q.1) j (q.2 i)=Function.update q.2 j q.1 ∘ Equiv.swap i j := by
      funext l; simp only [Function.comp,Function.update_apply]; clear * - e; /-> l : Fin (147 + 1)  ⊢ (if l = j then q.2 i else if l = i then q.1 else q.2 l) = if (Equiv.swap i j) l = j then q.1 else q.2 ((Equiv.swap i j) l) -/ grind
    simp [g,T,this,p i j e (s i u j w),e.symm])
  --> K : ∀ (S : Finset (Fin 148)), (∀ i ∈ S, ∀ j ∈ S, ↑i < 74 ↔ ↑j < 74) → ∑ i ∈ S, ⟪MemLp.toLp g a, MemLp.toLp (fun p => g (T i p)) ⋯⟫_ℝ ≤ ⟪MemLp.toLp g a, MemLp.toLp g a⟫_ℝ
  simp only [ip,N.2] at K
  --> K : ∀ (S : Finset (Fin 148)), … → ∑ x ∈ S, ∫ (p : Space × Cf 148), g p * g (T x p) ∂volume.prod volume ≤ v
  refine ⟨∑ i, ∫ p, g p*g (T i p) ∂volume.prod volume,?_,HI.sum _ fun i _ => ?_⟩
  --> ⊢ ∑ i, ∫ (p : Space × Cf 148), g p * g (T i p) ∂volume.prod volume ≤ v * 2
  · rw [← Finset.sum_filter_add_sum_filter_not _ (fun i : Fin 148 => i.val<74),mul_two]
    --> ⊢ ∑ x with ↑x < 74, ∫ (p : Space × Cf 148), g p * g (T x p) ∂volume.prod volume + ∑ x with ¬↑x < 74, ∫ (p : Space × Cf 148), g p * g (T x p) ∂volume.prod volume ≤ v + v
    refine add_le_add (K _ ?_) (K _ ?_) <;> intro i a j b <;> have a := (Finset.mem_filter.1 a).2 <;> have b := (Finset.mem_filter.1 b).2 <;> omega
  --> i : Fin 148;  x✝ : i ∈ Finset.univ
  --> ⊢ HI volume (fun x => …) (∫ (p : Space × Cf 148), g p * g (T i p) ∂volume.prod volume)
  refine (((hi (a.integrable_mul (b i))).comp ((MeasurePreserving.id volume).prod (ins i))).comp (measurePreserving_prodAssoc volume volume volume)).r.c (fun x => ?_) rfl
  --> x : Cf 147
  --> ⊢ ∫ (x_1 : Space × Space), (g * fun p => g (T i p)) (Prod.map id (fun p => i.insertNth p.1 p.2) (MeasurableEquiv.prodAssoc (x_1, x))) ∂volume.prod volume = …
  rw [sq,← integral_prod_mul]; congr 1; funext q
  --> q : Space × Space
  --> ⊢ (g * fun p => g (T i p)) (Prod.map id (fun p => i.insertNth p.1 p.2) (MeasurableEquiv.prodAssoc (q, x))) = f q.1 * ψ (i.insertNth q.1 x) * (f q.2 * ψ (i.insertNth q.2 x))
  simp [g,T,MeasurableEquiv.prodAssoc] <;> ring
lemma pickS (F : Facts) (y : Space) : ∃ s>0, (∀ a<36, s≤ ss a (bin ‖y-RR a‖)) ∧ ∑ a ∈ range 36, (ph (2*ss a (bin ‖y-RR a‖)) 0-ph (2*s0) 0)=ph (2*s) 0-ph (2*s0) 0 := by
  have S a h := F.ss_ a h _ (binL ‖y-RR a‖)
  --> S : ∀ a < 36, 0 < ss a (bin ‖y - RR a‖) ∧ ss a (bin ‖y - RR a‖) ≤ s0 ∧ (bin ‖y - RR a‖ < rc a ∨ ss a (bin ‖y - RR a‖) = s0)
  by_cases h : ∃ a<36, bin ‖y-RR a‖<rc a
  --> h : ∃ a < 36, bin ‖y - RR a‖ < rc a
  · obtain ⟨a,ha,h⟩ := h
    --> a : ℕ;  ha : a < 36;  h : bin ‖y - RR a‖ < rc a
    have L a (ha : a<36) (h : bin ‖y-RR a‖<rc a) : 128*‖y-RR a‖<rc a := Nat.lt_of_floor_lt (by have := (F.rc_ a ha a ha).1; unfold bin at h; /-> ha✝ : a✝ < 36;  h✝ : bin ‖y - RR a✝‖ < rc a✝;  h : min ⌊128 * ‖y - RR a‖⌋₊ 768 < rc a;  this : rc a ≤ 768  ⊢ ⌊128 * ‖y - RR a‖⌋₊ < rc a -/ omega)
    have o b (hb : b<36) (e : b≠a) : ss b (bin ‖y-RR b‖)=s0 := (S b hb).2.2.resolve_left fun k => by
      --> b : ℕ;  hb : b < 36;  e : b ≠ a;  k : bin ‖y - RR b‖ < rc b  ⊢ False
      have := (F.rc_ a ha b hb).2.resolve_left e.symm
      --> this : ((↑(rc a) + ↑(rc b)) / 128) ^ 2 ≤ dd a b
      rw [ddE] at this
      --> this : ((↑(rc a) + ↑(rc b)) / 128) ^ 2 ≤ ‖RR a - RR b‖ ^ 2
      linarith [le_of_sq_le_sq this (norm_nonneg _),L a ha h,L b hb k,norm_sub_le_norm_sub_add_norm_sub (RR a) y (RR b),norm_sub_rev y (RR a)]
    refine ⟨_,(S a ha).1,fun b hb => ?_,Finset.sum_eq_single_of_mem a (Finset.mem_range.2 ha) fun b hb e => by rw [o b (mr hb) e,sub_self]⟩
    --> b : ℕ;  hb : b < 36  ⊢ ss a (bin ‖y - RR a‖) ≤ ss b (bin ‖y - RR b‖)
    by_cases e : b=a
    --> e : b = a
    · rw [e]
    --> e : ¬b = a
    · rw [o b hb e]; /-> ⊢ ss a (bin ‖y - RR a‖) ≤ s0 -/ exact (S a ha).2.1
  --> h : ¬∃ a < 36, bin ‖y - RR a‖ < rc a
  · have o a ha := (S a ha).2.2.resolve_left fun k => h ⟨a,ha,k⟩
    --> o : ∀ a < 36, ss a (bin ‖y - RR a‖) = s0
    exact ⟨s0,F.ba_.2.2.2.1,fun a h => (o a h).ge,by rw [sub_self]; /-> ⊢ ∑ a ∈ range 36, (ph (2 * ss a (bin ‖y - RR a‖)) 0 - ph (2 * s0) 0) = 0 -/ exact Finset.sum_eq_zero fun a h => by rw [o a (mr h),sub_self]⟩
lemma phA {s t r : ℝ} (h : 0< s) (k : s≤t) (p : 0≤r) : ph t (r^2) ≤ ph s (r^2) := by
  rcases p.eq_or_lt with rfl|p
  --> p : 0 ≤ 0  ⊢ ph t (0 ^ 2) ≤ ph s (0 ^ 2)
  · simpa using phB h k le_rfl
  --> p : 0 < r
  refine le_of_mul_le_mul_left ?_ p
  --> ⊢ r * ph t (r ^ 2) ≤ r * ph s (r ^ 2)
  rw [phE _ _ h,phE _ _ (h.trans_le k)]
  --> ⊢ c0 * ∫ (v : ℝ) in 0..r / √t, rexp (-1 * v ^ 2) ≤ c0 * ∫ (v : ℝ) in 0..r / √s, rexp (-1 * v ^ 2)
  exact mul_le_mul_of_nonneg_left (intervalIntegral.integral_mono_interval le_rfl (by positivity) (by gcongr) (.of_forall fun x => (exp_pos _).le) (Continuous.intervalIntegrable (by fun_prop) _ _)) c0p.le
def K0 := enuc-hart/2-148*((cap 1:ℝ)/100000000+ph (2*s0) 0/2)
lemma ons (F : Facts) (hX : XB) (x : Cf 148) (ne : ∀ i j, j≠i → x i≠x j) : K0+∑ i, UU (x i) ≤ Pot x := by
  choose s sp sl se using fun i => pickS F (x i)
  --> s : Fin 148 → ℝ;  sp : ∀ (i : Fin 148), s i > 0
  --> sl : ∀ (i : Fin 148), ∀ a < 36, s i ≤ ss a (bin ‖x i - RR a‖)
  --> se : ∀ (i : Fin 148), ∑ a ∈ range 36, (ph (2 * ss a (bin ‖x i - RR a‖)) 0 - ph (2 * s0) 0) = ph (2 * s i) 0 - ph (2 * s0) 0
  let W i := ∑ a ∈ range 36, ∑ k ∈ range 10, cc a k*ph (s i+tt a k) (‖x i-RR a‖^2)
  have A i : UU (x i) ≤ W i-∑ a ∈ range 36, (Z a:ℝ)*(1/‖x i-RR a‖)-ph (2*s i) 0/2+((cap 1:ℝ)/100000000+ph (2*s0) 0/2) := by
    have a := grid F hX 1 (by omega) (x i)
    --> a : ∑ a ∈ range 36, ww 1 a (bin ‖x i - RR a‖) ≤ ↑(cap 1) / 100000000
    have b := se i
    --> b : ∑ a ∈ range 36, (ph (2 * ss a (bin ‖x i - RR a‖)) 0 - ph (2 * s0) 0) = ph (2 * s i) 0 - ph (2 * s0) 0
    have c : _ ≤ W i := Finset.sum_le_sum fun a ha => Finset.sum_le_sum fun k hk => mul_le_mul_of_nonneg_left (phA (add_pos (sp i) (F.ct_ a (mr ha) k (mr hk)).2) (add_le_add (sl i a (mr ha)) le_rfl) (norm_nonneg (x i-RR a))) (F.ct_ a (mr ha) k (mr hk)).1
    --> c : ∑ i_1 ∈ range 36, ∑ i_2 ∈ range 10, cc i_1 i_2 * ph (ss i_1 (bin ‖x i - RR i_1‖) + tt i_1 i_2) (‖x i - RR i_1‖ ^ 2) ≤ W i
    simp only [UU,Va,Vs,off,Finset.sum_add_distrib,Finset.sum_sub_distrib,← Finset.sum_div] at b ⊢; linarith
  have B := Finset.sum_le_sum (s := Finset.univ) fun i _ => A i
  --> B : ∑ i, UU (x i) ≤ ∑ i, (W i - ∑ a ∈ range 36, ↑(Z a) * (1 / ‖x i - RR a‖) - ph (2 * s i) 0 / 2 + (↑(cap 1) / 100000000 + ph (2 * s0) 0 / 2))
  rw [Finset.sum_add_distrib,Finset.sum_const,Finset.card_fin,nsmul_eq_mul] at B
  --> B : ∑ i, UU (x i) ≤ ∑ x_1, (W x_1 - ∑ a ∈ range 36, ↑(Z a) * (1 / ‖x x_1 - RR a‖) - ph (2 * s x_1) 0 / 2) + ↑148 * …
  have P := phP (Finset.univ.disjSum (range 36 ×ˢ range 10)) (Sum.elim (fun _ => -1) fun p => cc p.1 p.2) (Sum.elim s fun p => tt p.1 p.2) (Sum.elim x fun p => RR p.1) (by
    --> ⊢ ∀ i ∈ Finset.univ.disjSum (range 36 ×ˢ range 10), 0 < Sum.elim s (fun p => tt p.1 p.2) i
    rintro (i|p) h
    --> i : Fin 148;  h : Sum.inl i ∈ Finset.univ.disjSum (range 36 ×ˢ range 10)
    --> ⊢ 0 < Sum.elim s (fun p => tt p.1 p.2) (Sum.inl i)
    · exact sp i
    --> p : ℕ × ℕ;  h : Sum.inr p ∈ Finset.univ.disjSum (range 36 ×ˢ range 10)
    --> ⊢ 0 < Sum.elim s (fun p => tt p.1 p.2) (Sum.inr p)
    · simp at h; /-> h : p.1 < 36 ∧ p.2 < 10 -/ exact (F.ct_ _ h.1 _ h.2).2)
  --> P : 0 ≤ ∑ i ∈ Finset.univ.disjSum (range 36 ×ˢ range 10), ∑ j ∈ Finset.univ.disjSum (range 36 ×ˢ range 10), Sum.elim (fun x => -1) (fun p => cc p.1 p.2) i * Sum.elim (fun x => -1) (fun p => cc p.1 p.2) j * ph (Sum.elim s (fun p => tt p.1 p.2) i + Sum.elim s (fun p => tt p.1 p.2) j) (‖Sum.elim x (fun p => RR p.1) i - Sum.elim x (fun p => RR p.1) j‖ ^ 2)
  simp only [Finset.sum_disjSum,Sum.elim_inl,Sum.elim_inr,Finset.sum_add_distrib,Finset.sum_product,neg_mul,mul_neg,one_mul,mul_one,neg_neg,Finset.sum_neg_distrib,← ddE] at P
  --> P : 0 ≤ -(-∑ x_1, ∑ x_2, ph (s x_1 + s x_2) (‖x x_1 - x x_2‖ ^ 2) + ∑ x_1 ∈ range 36, ∑ x_2 ∈ range 10, ∑ x_3, cc x_1 x_2 * ph (tt x_1 x_2 + s x_3) (‖RR x_1 - x x_3‖ ^ 2)) + (-∑ x_1, ∑ x_2 ∈ range 36, ∑ x_3 ∈ range 10, cc x_2 x_3 * ph (s x_1 + tt x_2 x_3) (‖x x_1 - RR x_2‖ ^ 2) + ∑ x ∈ range 36, ∑ x_1 ∈ range 10, ∑ x_2 ∈ range 36, ∑ x_3 ∈ range 10, cc x x_1 * cc x_2 x_3 * ph (tt x x_1 + tt x_2 x_3) (dd x x_2))
  have e : ∑ a ∈ range 36, ∑ k ∈ range 10, ∑ i, cc a k*ph (tt a k+s i) (‖RR a-x i‖^2)=∑ i, W i := by
    simp only [Finset.sum_comm (t := (Finset.univ : Finset (Fin 148)))]; sc i h; sc a h; sc k h; /-> i : Fin 148;  h✝¹ : i ∈ Finset.univ;  a : ℕ;  h✝ : a ∈ range 36;  k : ℕ;  h : k ∈ range 10  ⊢ cc a k * ph (tt a k + s i) (‖RR a - x i‖ ^ 2) = cc a k * ph (s i + tt a k) (‖x i - RR a‖ ^ 2) -/ rw [add_comm,norm_sub_rev]
  rw [e,tri (fun i j => ph (s i+s j) (‖x i-x j‖^2)) fun i j => by rw [add_comm,norm_sub_rev]] at P
  --> P : 0 ≤ -(-(2 * ∑ i, ∑ j < i, ph (s i + s j) (‖x i - x j‖ ^ 2) + ∑ i, ph (s i + s i) (‖x i - x i‖ ^ 2)) + ∑ i, W i) + …
  have C : ∑ i, ∑ j ∈ Finset.Iio i, ph (s i+s j) (‖x i-x j‖^2) ≤ ∑ i, ∑ j ∈ Finset.Iio i, 1/‖x i-x j‖ := Finset.sum_le_sum fun i _ => Finset.sum_le_sum fun j h => phL (add_pos (sp i) (sp j)) (norm_pos_iff.2 (sub_ne_zero.2 (ne i j (Finset.mem_Iio.1 h).ne)))
  simp only [K0,hart,Pot,W,sub_self,norm_zero,zero_pow two_ne_zero,← two_mul,Finset.sum_sub_distrib,← Finset.sum_div,Nat.cast_ofNat] at P B ⊢; linarith
lemma lowerB (F : Facts) (hX : XB) (ψ : Cf 148 → ℝ) (d : ContDiff ℝ (⊤:ℕ∞) ψ) (s : HasCompactSupport ψ) (p : Pauli 74 ψ) (n : ∫ x, ψ x^2=1) : lower ≤ ∫ x, kinetic (fun _ => 1) ψ x+Pot x*ψ x^2 := by
  have c := d.continuous; have dc := d.continuous_fderiv (by simp)
  --> c : Continuous ψ;  dc : Continuous (fderiv ℝ ψ)
  have N : HI volume (fun x => ψ x^2) 1 := ⟨integrable_of_integral_eq_one n,n⟩
  have D w := domI (μ := volume) (w := w) (g := fun x : Cf 148 => ∏ i, G 1 0 (x i)) s c (continuous_finset_prod _ fun i _ => (Gd 1 0).continuous.comp (continuous_apply i)) fun x => Finset.prod_ne_zero_iff.2 fun i _ => Gz _
  --> D : ∀ (w : Cf 148 → ℝ), Integrable (fun x => (∏ i, G 1 0 (x i)) * w x) volume → Integrable (fun x => w x * ψ x ^ 2) volume
  have I1 i a := D (fun x => 1/‖x i-RR a‖) ((pi1 i (fun _ => G1 one_pos 0) (GC one_pos 0 (RR a))).c (fun x => by rw [SL.p1 (fun i => G 1 0 (x i)) i]; ring) rfl).1
  --> I1 : ∀ (i : Fin 148) (a : ℕ), Integrable (fun x => 1 / ‖x i - RR a‖ * ψ x ^ 2) volume
  have I2 i j (e : j≠i) := D (fun x => 1/‖x i-x j‖) ((pi2 i j e (fun _ => G1 one_pos 0) (GE one_pos one_pos 0 0)).c (fun x => by rw [SL.p2 (fun i => G 1 0 (x i)) e]; ring) rfl).1
  --> I2 : ∀ (i j : Fin 148), j ≠ i → Integrable (fun x => 1 / ‖x i - x j‖ * ψ x ^ 2) volume
  have IP : Integrable fun x => Pot x*ψ x^2 := by
    simp only [Pot,add_mul,Finset.sum_mul,sub_mul,mul_assoc]
    --> ⊢ Integrable (fun x => ∑ x_1, (∑ i < x_1, 1 / ‖x x_1 - x i‖ * ψ x ^ 2 - ∑ x_2 ∈ range 36, ↑(Z x_2) * (1 / ‖x x_1 - RR x_2‖ * ψ x ^ 2)) + enuc * ψ x ^ 2) volume
    exact ((HI.sum _ fun i _ => (HI.sum _ fun j h => hi (I2 i j (Finset.mem_Iio.1 h).ne)).sub (HI.sum _ fun a _ => (hi (I1 i a)).mul _)).add (N.mul _)).1
  have IU i : Integrable fun x : Cf 148 => UU (x i)*ψ x^2 := by
    simp only [UU,Va,Finset.sum_mul,sub_mul,mul_assoc]
    --> ⊢ Integrable (fun x => ∑ x_1 ∈ range 36, (Vs x_1 (bin ‖x i - RR x_1‖) ‖x i - RR x_1‖ * ψ x ^ 2 - ↑(Z x_1) * (1 / ‖x i - RR x_1‖ * ψ x ^ 2))) volume
    exact integrable_finset_sum _ fun a _ => (binI (fun j (x : Cf 148) => Vs a j ‖x i-RR a‖*ψ x^2) (fun x => ‖x i-RR a‖) (by fun_prop) fun j => csI s c _ (by fun_prop)).sub ((I1 i a).const_mul _)
  let T (i : Fin 148) x := ∑ k, 1/2*fderiv ℝ ψ x (Pi.single i (ee k))^2
  have IT i : Integrable (T i) := integrable_finset_sum _ fun k _ => csI (s.fderiv_apply ℝ _) (by fun_prop) _ continuous_const
  have E i := (hi (IT i)).add (hi (IU i))
  --> E : ∀ (i : Fin 148), HI volume (fun x => T i x + UU (x i) * ψ x ^ 2) ((∫ (x : Cf 148), T i x) + ∫ (x : Cf 148), UU (x i) * ψ x ^ 2)
  obtain ⟨f,fm,fn,H⟩ := oneB F hX
  --> f : ℕ → Fin 4 → ℕ → Space → ℝ;  fm : ∀ (a : ℕ) (m : Fin 4) (k : ℕ), Measurable (f a m k)
  --> fn : ∀ (a : ℕ) (m : Fin 4) (k : ℕ), HI volume (fun y => f a m k y ^ 2) (cost a (el m) k)
  --> H : ∀ (u : Space → ℝ), ContDiff ℝ (↑⊤) u → HasCompactSupport u → 0 ≤ (∫ (y : Space), 1 / 2 * gr u y + UU y * u y ^ 2) + ∑ a ∈ range 36, ∑ m, ∑ k ∈ range 3, (∫ (y : Space), f a m k y * u y) ^ 2
  choose w wl W using fun a m k => pauliB c p N (fm a m k) (fn a m k)
  --> w : ℕ → Fin 4 → ℕ → ℝ;  wl : ∀ (a : ℕ) (m : Fin 4) (k : ℕ), w a m k ≤ cost a (el m) k * 2
  --> W : ∀ (a : ℕ) (m : Fin 4) (k : ℕ), HI volume (fun x => ∑ i, (∫ (y : Space), f a m k y * ψ (i.insertNth y x)) ^ 2) (w a m k)
  have A := ((HI.sum Finset.univ fun i _ => ((E i).comp (ins i)).r).add (HI.sum (range 36) fun a _ => HI.sum Finset.univ fun m _ => HI.sum (range 3) fun k _ => W a m k)).nn fun x => by
    --> x : Cf 147
    --> ⊢ 0 ≤ (∑ i, ∫ (x_1 : Space), T i (i.insertNth (x_1, x).1 (x_1, x).2) + UU (i.insertNth (x_1, x).1 (x_1, x).2 i) * ψ (i.insertNth (x_1, x).1 (x_1, x).2) ^ 2) + ∑ i ∈ range 36, ∑ i_1, ∑ i_2 ∈ range 3, ∑ i_3, (∫ (y : Space), f i i_1 i_2 y * ψ (i_3.insertNth y x)) ^ 2
    simp only [Finset.sum_comm (t := (Finset.univ : Finset (Fin 148)))]
    --> ⊢ 0 ≤ (∑ x_1, ∫ (x_2 : Space), T x_1 (x_1.insertNth x_2 x) + UU (x_1.insertNth x_2 x x_1) * ψ (x_1.insertNth x_2 x) ^ 2) + ∑ y, ∑ x_1 ∈ range 36, ∑ x_2, ∑ x_3 ∈ range 3, (∫ (y_1 : Space), f x_1 x_2 x_3 y_1 * ψ (y.insertNth y_1 x)) ^ 2
    rw [← Finset.sum_add_distrib]; refine Finset.sum_nonneg fun i _ => ?_
    --> i : Fin 148;  x✝ : i ∈ Finset.univ
    --> ⊢ 0 ≤ (∫ (x_1 : Space), T i (i.insertNth x_1 x) + UU (i.insertNth x_1 x i) * ψ (i.insertNth x_1 x) ^ 2) + ∑ x_1 ∈ range 36, ∑ x_2, ∑ x_3 ∈ range 3, (∫ (y : Space), f x_1 x_2 x_3 y * ψ (i.insertNth y x)) ^ 2
    have e : (fun y : Space => (i.insertNth y x : Cf 148))=Function.update (i.insertNth 0 x : Cf 148) i := funext fun y => (iup i 0 y x).symm
    have a := H (fun y => ψ (i.insertNth y x)) (d.comp (by rw [e]; exact contDiff_update _ _ _)) (.intro (s.image (continuous_apply i)) fun y h => image_eq_zero_of_notMem_tsupport fun k => h ⟨_,k,by simp⟩)
    --> a : 0 ≤ (∫ (y : Space), 1 / 2 * gr (fun y => ψ (i.insertNth y x)) y + UU y * ψ (i.insertNth y x) ^ 2) + ∑ a ∈ range 36, ∑ m, ∑ k ∈ range 3, (∫ (y : Space), f a m k y * ψ (i.insertNth y x)) ^ 2
    have b y v : fderiv ℝ (fun y => ψ (i.insertNth y x)) y v=fderiv ℝ ψ (i.insertNth y x) (Pi.single i v) := by
      have := hasFDerivAt_update (𝕜 := ℝ) (i.insertNth 0 x : Cf 148) (i := i) y
      --> this : HasFDerivAt (Function.update (i.insertNth 0 x) i) (ContinuousLinearMap.pi (Pi.single i (ContinuousLinearMap.id ℝ Space))) y
      rw [← e] at this
      --> this : HasFDerivAt (fun y => i.insertNth y x) … y
      have : HasFDerivAt (fun y => ψ (i.insertNth y x)) _ y := (d.differentiable (by simp) _).hasFDerivAt.comp y this
      --> this : HasFDerivAt (fun y => ψ (i.insertNth y x)) (fderiv ℝ ψ (i.insertNth y x) ∘SL ContinuousLinearMap.pi …) y
      rw [this.fderiv,ContinuousLinearMap.comp_apply]; congr 1; funext j
      --> j : Fin 148
      --> ⊢ (ContinuousLinearMap.pi (Pi.single i (ContinuousLinearMap.id ℝ Space))) v j = Pi.single i v j
      by_cases h : j=i
      --> h : j = i
      · subst h; simp
      --> h : ¬j = i
      · simp [h]
    simpa only [gr,b,Finset.mul_sum,T,Fin.insertNth_apply_same] using a
  --> A : 0 ≤ ∑ i, ((∫ (x : Cf 148), T i x) + ∫ (x : Cf 148), UU (x i) * ψ x ^ 2) + ∑ i ∈ range 36, ∑ i_1, ∑ i_2 ∈ range 3, w i i_1 i_2
  have ne : ∀ᵐ x : Cf 148, ∀ i j, j≠i → x i≠x j := by
    simp only [ae_all_iff]; intro i j e
    --> i j : Fin 148;  e : j ≠ i  ⊢ ∀ᵐ (a : Cf 148), a i ≠ a j
    obtain ⟨j,rfl⟩ := Fin.exists_succAbove_eq e
    --> j : Fin 147;  e : i.succAbove j ≠ i  ⊢ ∀ᵐ (a : Cf 148), a i ≠ a (i.succAbove j)
    have : ∀ᵐ p : Cf 147 × Space ∂volume.prod volume, p.2≠p.1 j := (Measure.ae_prod_iff_ae_ae (measurableSet_eq_fun (by fun_prop) (by fun_prop)).compl).2 (.of_forall fun x => volume.ae_ne (x j))
    exact (Measure.measurePreserving_swap.comp (spl i)).quasiMeasurePreserving.ae this
  have R := ((HI.sum Finset.univ fun i _ => hi (IT i)).add (hi IP)).c (g := fun x => kinetic (fun _ => 1) ψ x+Pot x*ψ x^2) (fun x => by rw [add_left_inj]; sc i h; sc k h; ring) rfl
  --> R : HI volume (fun x => kinetic (fun x => 1) ψ x + Pot x * ψ x ^ 2) ((∑ i, ∫ (x : Cf 148), T i x) + ∫ (x : Cf 148), Pot x * ψ x ^ 2)
  have B := ((HI.sum Finset.univ fun i _ => E i).add (N.mul K0)).le ((HI.sum Finset.univ fun i _ => hi (IT i)).add (hi IP)) (ne.mono fun x h => by
    --> x : Cf 148;  h : ∀ (i j : Fin 148), j ≠ i → x i ≠ x j
    --> ⊢ ∑ i, (T i x + UU (x i) * ψ x ^ 2) + K0 * ψ x ^ 2 ≤ ∑ i, T i x + Pot x * ψ x ^ 2
    rw [Finset.sum_add_distrib,← Finset.sum_mul]; /-> ⊢ ∑ x_1, T x_1 x + (∑ i, UU (x i)) * ψ x ^ 2 + K0 * ψ x ^ 2 ≤ ∑ i, T i x + Pot x * ψ x ^ 2 -/ linarith [mul_le_mul_of_nonneg_right (ons F hX x h) (sq_nonneg (ψ x))])
  --> B : ∑ i, ((∫ (x : Cf 148), T i x) + ∫ (x : Cf 148), UU (x i) * ψ x ^ 2) + K0 * 1 ≤ (∑ i, ∫ (x : Cf 148), T i x) + ∫ (x : Cf 148), Pot x * ψ x ^ 2
  have C : ∑ a ∈ range 36, ∑ m, ∑ k ∈ range 3, w a m k ≤ 2*∑ a ∈ range 36, ∑ k ∈ range 3, (cost a 0 k+3*cost a 1 k) := by
    simp only [Finset.mul_sum]; refine Finset.sum_le_sum fun a _ => ?_
    --> a : ℕ;  x✝ : a ∈ range 36
    --> ⊢ ∑ m, ∑ k ∈ range 3, w a m k ≤ ∑ i ∈ range 3, 2 * (cost a 0 i + 3 * cost a 1 i)
    rw [Finset.sum_comm]; refine Finset.sum_le_sum fun k _ => (Finset.sum_le_sum fun m _ => wl a m k).trans_eq ?_
    --> k : ℕ;  x✝ : k ∈ range 3  ⊢ ∑ i, cost a (el i) k * 2 = 2 * (cost a 0 k + 3 * cost a 1 k)
    rw [Fin.sum_univ_four]; simp [el]; /-> ⊢ cost a 0 k * 2 + cost a 1 k * 2 + cost a 1 k * 2 + cost a 1 k * 2 = 2 * (cost a 0 k + 3 * cost a 1 k) -/ ring
  rw [R.2,lower]; unfold K0 at B; /-> B : … + (enuc - hart / 2 - 148 * (↑(cap 1) / 100000000 + ph (2 * s0) 0 / 2)) * 1 ≤ …  ⊢ enuc - hart / 2 - 148 * (↑(cap 1) / 100000000 + ph (2 * s0) 0 / 2) - 2 * ∑ a ∈ range 36, ∑ k ∈ range 3, (cost a 0 k + 3 * cost a 1 k) ≤ (∑ i, ∫ (x : Cf 148), T i x) + ∫ (x : Cf 148), Pot x * ψ x ^ 2 -/ linarith
end
noncomputable section
open MeasureTheory Real Numerics
open Finset (range)
open Set (Ioi Ioc Icc Ioo)
def gc (a : ℕ) : Space := !₂[gx a 0,gx a 1,gx a 2]
def bg (a : ℕ) := G (gt a) (gc a)
def pc (a b : ℕ) := mid (gt a) (gt b) (gc a) (gc b)
lemma gcE (a) (k : Fin 3) : gc a k=gx a k := by fin_cases k <;> rfl
lemma pcE (a b) (k : Fin 3) : pc a b k=px a b k := by simp [pc,mid,gcE,px]; /-> ⊢ (gt a + gt b)⁻¹ * (gt b * gx a ↑k) + (gt a + gt b)⁻¹ * (gt a * gx b ↑k) = (gt b * gx a ↑k + gt a * gx b ↑k) / (gt a + gt b) -/ ring
lemma ovE (a b) : G (gt a+gt b) (gc b) (gc a)=ov a b := by rw [G,nsq]; /-> ⊢ gg (gt a + gt b) ((gc a - gc b).ofLp 0 ^ 2 + (gc a - gc b).ofLp 1 ^ 2 + (gc a - gc b).ofLp 2 ^ 2) = ov a b -/ simp [gg,ov,gd,gcE,Finset.sum_range_succ,sq]
lemma ovS (a b) : ov a b=ov b a := by rw [← ovE,Gs,add_comm,ovE]
lemma GD (t c x k) : fderiv ℝ (G t c) x (ee k)= -2/t*(x k-c k)*G t c x := by
  have : HasFDerivAt (G t c) _ x := ((((hasFDerivAt_id x).sub_const c).norm_sq.neg.mul_const t⁻¹).exp).mul_const (√(π*t)^3)⁻¹
  rw [this.fderiv]; simp [G,gg,EuclideanSpace.inner_single_right]; ring_nf
lemma mom {t} (h : 0<t) (c : Space) (k : Fin 3) (p q : ℝ) : HI volume (fun x : Space => (x k-p)*(x k-q)*G t c x) (t/2+(c k-p)*(c k-q)) := by
  have b := inv_pos.2 h
  --> b : 0 < t⁻¹
  have A : HI volume (fun x : ℝ => exp (-t⁻¹*x^2)) √(π*t) := ⟨integrable_exp_neg_mul_sq b,by rw [integral_gaussian]; /-> ⊢ √(π / t⁻¹) = √(π * t) -/ simp⟩
  have B := hi (integrable_mul_exp_neg_mul_sq b)
  --> B : HI volume (fun x => x * rexp (-t⁻¹ * x ^ 2)) (∫ (x : ℝ), x * rexp (-t⁻¹ * x ^ 2))
  have C := hi (integrable_rpow_mul_exp_neg_mul_sq b (s := 2) (by norm_num))
  --> C : HI volume (fun x => x ^ 2 * rexp (-t⁻¹ * x ^ 2)) (∫ (x : ℝ), x ^ 2 * rexp (-t⁻¹ * x ^ 2))
  simp only [rpow_two] at C
  have d (x : ℝ) := ((hasDerivAt_pow 2 x).const_mul (-t⁻¹)).exp
  --> d : ∀ (x : ℝ), HasDerivAt (fun x => rexp (-t⁻¹ * x ^ 2)) (rexp (-t⁻¹ * x ^ 2) * (-t⁻¹ * (↑2 * x ^ (2 - 1)))) x
  have Q (p q : ℝ) : HI volume (fun x : ℝ => (x+p)*(x+q)*exp (-t⁻¹*x^2)) ((t/2+p*q)*√(π*t)) := by
    have I := (C.add (B.mul (p+q))).sub (A.mul (t/2))
    --> I : HI volume (fun x => x ^ 2 * rexp (-t⁻¹ * x ^ 2) + (p + q) * (x * rexp (-t⁻¹ * x ^ 2)) - t / 2 * rexp (-t⁻¹ * x ^ 2)) (((∫ (x : ℝ), x ^ 2 * rexp (-t⁻¹ * x ^ 2)) + (p + q) * ∫ (x : ℝ), x * rexp (-t⁻¹ * x ^ 2)) - t / 2 * √(π * t))
    have z := integral_eq_zero_of_hasDerivAt_of_integrable (fun x => ((((hasDerivAt_id' x).fun_mul (d x)).fun_add ((d x).const_mul (p+q))).const_mul (-t/2)).congr_deriv (by norm_num; field_simp; ring)) I.1 ((B.add (A.mul (p+q))).mul (-t/2)).1
    --> z : ∫ (x : ℝ), x ^ 2 * rexp (-t⁻¹ * x ^ 2) + (p + q) * (x * rexp (-t⁻¹ * x ^ 2)) - t / 2 * rexp (-t⁻¹ * x ^ 2) = 0
    exact ((HI.mk I.1 z).add (A.mul (t/2+p*q))).c (fun x => by ring) (zero_add _)
  have J (j : Fin 3) : HI volume (fun x : ℝ => (if j=k then (x+(c k-p))*(x+(c k-q)) else 1)*exp (-t⁻¹*x^2)) ((if j=k then t/2+(c k-p)*(c k-q) else 1)*√(π*t)) := by
    split_ifs; exact Q _ _; /-> h✝ : ¬j = k  ⊢ HI volume (fun x => 1 * rexp (-t⁻¹ * x ^ 2)) (1 * √(π * t)) -/ simpa only [one_mul] using A
  have P {f : Fin 3 → ℝ → ℝ} {v : Fin 3 → ℝ} (h : ∀ i, HI volume (f i) (v i)) : HI volume (fun x : Fin 3 → ℝ => ∏ i, f i (x i)) (∏ i, v i) := ⟨Integrable.fintype_prod fun i => (h i).1, by rw [integral_fintype_prod_volume_eq_prod]; /-> f : Fin 3 → ℝ → ℝ;  v : Fin 3 → ℝ;  h : ∀ (i : Fin 3), HI volume (f i) (v i)  ⊢ ∏ i, ∫ (x : ℝ), f i x = ∏ i, v i -/ simp only [(h _).2]⟩
  refine ((((P J).comp (PiLp.volume_preserving_ofLp (Fin 3))).comp (measurePreserving_sub_right volume c)).mul (√(π*t)^3)⁻¹).c (fun x => ?_) ?_
  --> x : Space
  --> ⊢ (√(π * t) ^ 3)⁻¹ * ∏ i, (if i = k then ((x - c).ofLp i + (c.ofLp k - p)) * ((x - c).ofLp i + (c.ofLp k - q)) else 1) * rexp (-t⁻¹ * (x - c).ofLp i ^ 2) = …
  all_goals simp only [Finset.prod_mul_distrib,Finset.prod_ite_eq',Finset.mem_univ,if_true]
  --> ⊢ (√(π * t) ^ 3)⁻¹ * (((x - c).ofLp k + (c.ofLp k - p)) * ((x - c).ofLp k + (c.ofLp k - q)) * ∏ x_1, rexp (-t⁻¹ * (x - c).ofLp x_1 ^ 2)) = …
  · simp only [Fin.prod_univ_three,← exp_add,G,gg,nsq,PiLp.sub_apply]; /-> ⊢ (√(π * t) ^ 3)⁻¹ * ((x.ofLp k - c.ofLp k + (c.ofLp k - p)) * (x.ofLp k - c.ofLp k + (c.ofLp k - q)) * rexp (-t⁻¹ * (x.ofLp 0 - c.ofLp 0) ^ 2 + -t⁻¹ * (x.ofLp 1 - c.ofLp 1) ^ 2 + -t⁻¹ * (x.ofLp 2 - c.ofLp 2) ^ 2)) = (x.ofLp k - p) * (x.ofLp k - q) * (rexp (-((x.ofLp 0 - c.ofLp 0) ^ 2 + (x.ofLp 1 - c.ofLp 1) ^ 2 + (x.ofLp 2 - c.ofLp 2) ^ 2) / t) / √(π * t) ^ 3) -/ ring_nf
  --> ⊢ (√(π * t) ^ 3)⁻¹ * ((t / 2 + (c.ofLp k - p) * (c.ofLp k - q)) * ∏ x, √(π * t)) = t / 2 + (c.ofLp k - p) * (c.ofLp k - q)
  · rw [Fin.prod_univ_three]; /-> ⊢ (√(π * t) ^ 3)⁻¹ * (… * (√(π * t) * √(π * t) * √(π * t))) = … -/ field_simp
lemma bil {α : Type} [MeasurableSpace α] {μ : Measure α} {S : Finset ℕ} {f : ℕ → α → ℝ} {W : α → ℝ} {A : ℕ → ℕ → ℝ} (h : ∀ a∈S, ∀ b∈S, HI μ (fun x => f a x*f b x*W x) (A a b)) (u v : ℕ → ℝ) : HI μ (fun x => (∑ a ∈ S, u a*f a x)*(∑ a ∈ S, v a*f a x)*W x) (∑ a ∈ S, ∑ b ∈ S, u a*v b*A a b) :=
  (HI.sum S fun a p => HI.sum S fun b q => (h a p b q).mul (u a*v b)).c (fun x => by rw [Finset.sum_mul_sum]; simp only [Finset.sum_mul]; sc a p; sc b q; ring) rfl
def BF (A : ℕ → ℕ → ℝ) (u v : ℕ → ℝ) := ∑ a ∈ range ng, ∑ b ∈ range ng, u a*v b*A a b
lemma BFs (u v) : BF ov u v=BF ov v u := by unfold BF; rw [Finset.sum_comm]; sc a p; sc b q; rw [ovS]; /-> a : ℕ;  p : a ∈ range ng;  b : ℕ;  q : b ∈ range ng  ⊢ u b * v a * ov a b = v a * u b * ov a b -/ ring
lemma SCe (i) (v : ℕ → ℝ) : ∑ b ∈ range ng, SC i b*v b=BF ov (C0 i) v := by simp only [SC,BF,Finset.sum_mul]; rw [Finset.sum_comm]; sc a p; sc b q; /-> a : ℕ;  p : a ∈ range ng;  b : ℕ;  q : b ∈ range ng  ⊢ C0 i a * ov a b * v b = C0 i a * v b * ov a b -/ ring
lemma GSe (i v) : BF ov (GS i) v=BF ov (C0 i) v-∑ j ∈ range i, BF ov (C0 i) (GS j)/nm j*BF ov (GS j) v := by
  have e a : GS i a=C0 i a-∑ j ∈ range i, BF ov (C0 i) (GS j)/nm j*GS j a := by
    rw [GS]; congr 1; sc j h; rw [if_pos (mr h),SCe i]; /-> j : ℕ;  h : j ∈ range i  ⊢ (BF ov (C0 i) (GS j) / ∑ b ∈ range ng, SC j b * GS j b) * GS j a = BF ov (C0 i) (GS j) / nm j * GS j a -/ rfl
  rw [BF]; simp only [e,sub_mul,Finset.sum_sub_distrib,Finset.sum_mul]; congr 1
  --> ⊢ ∑ x ∈ range ng, ∑ x_1 ∈ range ng, ∑ i_1 ∈ range i, BF ov (C0 i) (GS i_1) / nm i_1 * GS i_1 x * v x_1 * ov x x_1 = …
  simp only [Finset.sum_comm (s := range ng) (t := range i)]; sc j h
  --> j : ℕ;  h : j ∈ range i
  --> ⊢ ∑ x ∈ range ng, ∑ x_1 ∈ range ng, BF ov (C0 i) (GS j) / nm j * GS j x * v x_1 * ov x x_1 = …
  generalize BF ov (C0 i) (GS j)/nm j=c
  --> c : ℝ  ⊢ ∑ x ∈ range ng, ∑ x_1 ∈ range ng, c * GS j x * v x_1 * ov x x_1 = c * BF ov (GS j) v
  simp only [BF,Finset.mul_sum,mul_assoc]
lemma GSo (F : Facts) (i) : i<74 → ∀ j≤ i, BF ov (GS i) (GS j)=if i=j then nm i else 0 := by
  induction i using Nat.strong_induction_on with | _ i ih =>
  --> ih : ∀ m < i, m < 74 → ∀ j ≤ m, BF ov (GS m) (GS j) = if m = j then nm m else 0
  intro h
  --> h : i < 74
  have A j (l : j< i) : BF ov (GS i) (GS j)=0 := by
    rw [GSe,Finset.sum_eq_single_of_mem j (Finset.mem_range.2 l),ih j l (by omega) j le_rfl,if_pos rfl,div_mul_cancel₀ _ (F.nm_ j (by omega)).ne',sub_self]
    --> ⊢ ∀ b ∈ range i, b ≠ j → BF ov (C0 i) (GS b) / nm b * BF ov (GS b) (GS j) = 0
    intro k m e; have m := mr m
    --> k : ℕ;  m✝ : k ∈ range i;  e : k ≠ j;  m : k < i
    --> ⊢ BF ov (C0 i) (GS k) / nm k * BF ov (GS k) (GS j) = 0
    rcases le_total j k with p|p
    --> p : j ≤ k
    · rw [ih k m (by omega) j p,if_neg e,mul_zero]
    --> p : k ≤ j
    · rw [BFs (GS k),ih j l (by omega) k p,if_neg e.symm,mul_zero]
  intro j l; split_ifs with e
  --> j : ℕ;  l : j ≤ i;  e : i = j  ⊢ BF ov (GS i) (GS j) = nm i
  · rw [← e,GSe,Finset.sum_eq_zero fun k m => by rw [BFs (GS k),A k (mr m),mul_zero],sub_zero,nm,SCe]
  --> j : ℕ;  l : j ≤ i;  e : ¬i = j  ⊢ BF ov (GS i) (GS j) = 0
  · exact A j (by omega)
def CO (i : Fin 74) (a : ℕ) := GS i a/√(nm i)
lemma COo (F : Facts) (i j) : BF ov (CO i) (CO j)=if i=j then 1 else 0 := by
  wlog h : j≤ i
  --> this : Facts → ∀ (i j : Fin 74), j ≤ i → BF ov (CO i) (CO j) = if i = j then 1 else 0;  h : ¬j ≤ i
  · rw [BFs,this F j i (by omega)]; /-> ⊢ (if j = i then 1 else 0) = if i = j then 1 else 0 -/ simp only [eq_comm]
  --> h : j ≤ i
  have : BF ov (CO i) (CO j)=BF ov (GS i) (GS j)/(√(nm i)*√(nm j)) := by simp only [BF,CO,Finset.sum_div]; sc a p; sc b q; /-> a : ℕ;  p : a ∈ range ng;  b : ℕ;  q : b ∈ range ng  ⊢ GS (↑i) a / √(nm ↑i) * (GS (↑j) b / √(nm ↑j)) * ov a b = GS (↑i) a * GS (↑j) b * ov a b / (√(nm ↑i) * √(nm ↑j)) -/ ring
  rw [this,GSo F i i.2 j h]; simp only [Fin.val_inj]
  --> ⊢ (if i = j then nm ↑i else 0) / (√(nm ↑i) * √(nm ↑j)) = if i = j then 1 else 0
  split_ifs with e
  --> e : i = j  ⊢ nm ↑i / (√(nm ↑i) * √(nm ↑j)) = 1
  · have := F.nm_ j j.2; /-> this : 0 < nm ↑j -/ rw [e,mul_self_sqrt this.le,div_self this.ne']
  --> e : ¬i = j  ⊢ 0 / (√(nm ↑i) * √(nm ↑j)) = 0
  · simp
lemma PPe (F : Facts) (a b) : PP a b=∑ i, CO i a*CO i b := by
  rw [PP,Finset.sum_range]; sc i h; /-> i : Fin 74;  h : i ∈ Finset.univ  ⊢ GS (↑i) a * GS (↑i) b / nm ↑i = CO i a * CO i b -/ rw [CO,CO,div_mul_div_comm,mul_self_sqrt (F.nm_ i i.2).le]
def oi (i : Fin 148) : Fin 74 := ⟨i%74,by omega⟩
def CC (i : Fin 148) := CO (oi i)
def orb (i : Fin 148) (x : Space) := ∑ a ∈ range ng, CC i a*bg a x
def hl (i : Fin 74) : Fin 148 := ⟨i,by omega⟩
def hr (i : Fin 74) : Fin 148 := ⟨74+i,by omega⟩
lemma sum2 (f : Fin 148 → ℝ) : ∑ i, f i=∑ i, f (hl i)+∑ i, f (hr i) := Fin.sum_univ_add (a := 74) (b := 74) f
lemma CCl (i) : CC (hl i)=CO i := congrArg CO (by ext; /-> ⊢ ↑(oi (hl i)) = ↑i -/ simp [oi,hl])
lemma CCr (i) : CC (hr i)=CO i := congrArg CO (by ext; /-> ⊢ ↑(oi (hr i)) = ↑i -/ simp [oi,hr])
lemma spL (i) : SL.sp (hl i) := i.2
lemma spR (i) : ¬SL.sp (hr i) := by simp [SL.sp,hr]
lemma trc (F : Facts) (A) : ∑ i, BF A (CC i) (CC i)=2*∑ a ∈ range ng, ∑ b ∈ range ng, PP a b*A a b := by
  simp only [sum2,CCl,CCr,BF,PPe F,Finset.sum_mul,two_mul,Finset.sum_comm (t := (Finset.univ : Finset (Fin 74)))]
lemma gtP (F : Facts) {a} (h : a∈range ng) : 0<gt a := (F.gt_ a (mr h)).1
lemma ptP (F : Facts) {a b} (h : a∈range ng) (k : b∈range ng) : 0<pt a b := by have := gtP F h; have := gtP F k; unfold pt; /-> this✝ : 0 < gt a;  this : 0 < gt b  ⊢ 0 < gt a * gt b / (gt a + gt b) -/ positivity
lemma bgM (F : Facts) {a b} (h : a∈range ng) (k : b∈range ng) (x) : bg a x*bg b x=ov a b*G (pt a b) (pc a b) x := by rw [← ovE]; /-> ⊢ bg a x * bg b x = G (gt a + gt b) (gc b) (gc a) * G (pt a b) (pc a b) x -/ exact Gm (gtP F h) (gtP F k) _ _ _
lemma pfE (t d : ℝ) : pf t d=ph t d := by
  simp only [pf]; split_ifs with h
  --> h : d < 1e-6  ⊢ ph t d = ph t d
  · rfl
  --> h : ¬d < 1e-6  ⊢ erf (√d / √t) / √d = ph t d
  have p : 0<d := lt_of_lt_of_le (by norm_num) (not_lt.1 h)
  rcases le_or_gt t 0 with k|k
  --> k : t ≤ 0
  · simp [ph,Numerics.erf,sqrt_eq_zero_of_nonpos k]
  --> k : 0 < t
  have e := phE t (√d) k
  --> e : √d * ph t (√d ^ 2) = c0 * ∫ (v : ℝ) in 0..√d / √t, rexp (-1 * v ^ 2)
  rw [sq_sqrt p.le] at e
  --> e : √d * ph t d = c0 * ∫ (v : ℝ) in 0..√d / √t, rexp (-1 * v ^ 2)
  rw [div_eq_iff (sqrt_pos.2 p).ne',mul_comm,e]; /-> ⊢ erf (√d / √t) = c0 * ∫ (v : ℝ) in 0..√d / √t, rexp (-1 * v ^ 2) -/ simp [Numerics.erf,c0]
lemma eriE (a b c d) : eri a b c d=ov a b*ov c d*ph (pt a b+pt c d) (‖pc a b-pc c d‖^2) := by rw [nsq]; /-> ⊢ eri a b c d = ov a b * ov c d * ph (pt a b + pt c d) ((pc a b - pc c d).ofLp 0 ^ 2 + (pc a b - pc c d).ofLp 1 ^ 2 + (pc a b - pc c d).ofLp 2 ^ 2) -/ simp [eri,pfE,pcE,sqr,sq,Finset.sum_range_succ]
def S4 (f : ℕ → ℕ → ℕ → ℕ → ℝ) := ∑ a ∈ range ng, ∑ b ∈ range ng, ∑ c ∈ range ng, ∑ d ∈ range ng, f a b c d
lemma symS {ι : Type} (S : Finset ι) (k : ι → ℕ) (f : ι → ι → ℝ) (h : ∀ a b, f a b=f b a) : ∑ a ∈ S, ∑ b ∈ S, (tw (k a) (k b):ℝ)*f a b=∑ a ∈ S, ∑ b ∈ S, f a b := by
  have e a b : (tw a b:ℝ)+tw b a=2 := by norm_cast; unfold tw; /-> ⊢ ((if b < a then 2 else if a = b then 1 else 0) + if a < b then 2 else if b = a then 1 else 0) = 2 -/ split_ifs <;> omega
  have A := Finset.sum_comm (s := S) (t := S) (f := fun a b => (tw (k a) (k b):ℝ)*f a b)
  --> A : ∑ x ∈ S, ∑ y ∈ S, ↑(tw (k x) (k y)) * f x y = ∑ y ∈ S, ∑ x ∈ S, ↑(tw (k x) (k y)) * f x y
  have B : ∑ a ∈ S, ∑ b ∈ S, ((tw (k a) (k b):ℝ)*f a b+tw (k b) (k a)*f b a)=∑ a ∈ S, ∑ b ∈ S, 2*f a b := by sc a p; sc b q; /-> a : ι;  p : a ∈ S;  b : ι;  q : b ∈ S  ⊢ ↑(tw (k a) (k b)) * f a b + ↑(tw (k b) (k a)) * f b a = 2 * f a b -/ rw [h b a,← add_mul,e]
  simp only [Finset.sum_add_distrib,← Finset.mul_sum] at B; /-> B : ∑ x ∈ S, ∑ x_1 ∈ S, ↑(tw (k x) (k x_1)) * f x x_1 + ∑ x ∈ S, ∑ x_1 ∈ S, ↑(tw (k x_1) (k x)) * f x_1 x = 2 * ∑ i ∈ S, ∑ i_1 ∈ S, f i i_1 -/ linarith
lemma e2B (F : Facts) : S4 (fun a b c d => (2*PP a b*PP c d-PP a d*PP b c)*eri a b c d) ≤ e2 := by
  have P a b : PP a b=PP b a := by simp only [PP,mul_comm]
  have T a b : pt a b=pt b a := by unfold pt; /-> ⊢ gt a * gt b / (gt a + gt b) = gt b * gt a / (gt b + gt a) -/ ring
  have C a b : pc a b=pc b a := by simp only [pc,mid,add_comm]
  have E1 a b c d : eri a b c d=eri a b d c := by rw [eriE,eriE,T c,C c,ovS c]
  have E2 a b c d : eri a b c d=eri c d a b := by rw [eriE,eriE,add_comm,norm_sub_rev]; /-> ⊢ ov a b * ov c d * ph (pt c d + pt a b) (‖pc c d - pc a b‖ ^ 2) = ov c d * ov a b * ph (pt c d + pt a b) (‖pc c d - pc a b‖ ^ 2) -/ ring
  have M a b : mg a b=mg b a := by unfold mg; rw [T,ovS]; /-> ⊢ 2 * db a * db b * ov b a * √(ph (pt b a) 0) = 2 * db b * db a * ov b a * √(ph (pt b a) 0) -/ ring
  have T1 a b c d : term a b c d=term a b d c := by simp only [term]; /-> ⊢ (if mg a b * mg c d < thr then mg a b * mg c d else (2 * PP a b * PP c d - (PP a c * PP b d + PP a d * PP b c) / 2) * eri a b c d) = if mg a b * mg d c < thr then mg a b * mg d c else (2 * PP a b * PP d c - (PP a d * PP b c + PP a c * PP b d) / 2) * eri a b d c -/ rw [M c,E1,P c d,add_comm]
  have T2 a b c d : term a b c d=term c d a b := by simp only [term]; rw [mul_comm (mg a b),E2,P c a,P d b,P c b,P d a]; congr 1; /-> ⊢ (2 * PP a b * PP c d - (PP a c * PP b d + PP a d * PP b c) / 2) * eri c d a b = (2 * PP c d * PP a b - (PP a c * PP b d + PP b c * PP a d) / 2) * eri c d a b -/ ring
  have A : e2=S4 term := by
    have := symS (range ng ×ˢ range ng) (fun p => p.1*p.1+p.2) (fun p q => tw p.1 p.2*(tw q.1 q.2*term p.1 p.2 q.1 q.2)) (fun p q => by rw [T2]; /-> p q : ℕ × ℕ  ⊢ ↑(tw p.1 p.2) * (↑(tw q.1 q.2) * term q.1 q.2 p.1 p.2) = ↑(tw q.1 q.2) * (↑(tw p.1 p.2) * term q.1 q.2 p.1 p.2) -/ ring)
    --> this : ∑ a ∈ range ng ×ˢ range ng, ∑ b ∈ range ng ×ˢ range ng, ↑(tw (a.1 * a.1 + a.2) (b.1 * b.1 + b.2)) * (↑(tw a.1 a.2) * (↑(tw b.1 b.2) * term a.1 a.2 b.1 b.2)) = ∑ a ∈ range ng ×ˢ range ng, ∑ b ∈ range ng ×ˢ range ng, ↑(tw a.1 a.2) * (↑(tw b.1 b.2) * term a.1 a.2 b.1 b.2)
    simp only [Finset.sum_product] at this
    --> this : ∑ x ∈ range ng, ∑ x_1 ∈ range ng, ∑ x_2 ∈ range ng, ∑ x_3 ∈ range ng, ↑(tw (x * x + x_1) (x_2 * x_2 + x_3)) * (↑(tw x x_1) * (↑(tw x_2 x_3) * term x x_1 x_2 x_3)) = ∑ x ∈ range ng, ∑ x_1 ∈ range ng, ∑ x_2 ∈ range ng, ∑ x_3 ∈ range ng, ↑(tw x x_1) * (↑(tw x_2 x_3) * term x x_1 x_2 x_3)
    refine Eq.trans ?_ (this.trans ?_)
    --> ⊢ e2 = ∑ x ∈ range ng, ∑ x_1 ∈ range ng, ∑ x_2 ∈ range ng, ∑ x_3 ∈ range ng, ↑(tw (x * x + x_1) (x_2 * x_2 + x_3)) * (↑(tw x x_1) * (↑(tw x_2 x_3) * term x x_1 x_2 x_3))
    · have z (n : ℕ) (x : ℝ) : (if n=0 then 0 else n*x)=n*x := by split_ifs with h <;> simp [h]
      simp only [e2,wt,z]; sc a h; sc b h; simp only [Finset.mul_sum]; sc c h; sc d h; push_cast; /-> a : ℕ;  h✝² : a ∈ range ng;  b : ℕ;  h✝¹ : b ∈ range ng;  c : ℕ;  h✝ : c ∈ range ng;  d : ℕ;  h : d ∈ range ng  ⊢ ↑(tw a b) * (↑(tw c d) * ↑(tw (a * a + b) (c * c + d)) * term a b c d) = ↑(tw (a * a + b) (c * c + d)) * (↑(tw a b) * (↑(tw c d) * term a b c d)) -/ ring
    --> ⊢ ∑ x ∈ range ng, ∑ x_1 ∈ range ng, ∑ x_2 ∈ range ng, ∑ x_3 ∈ range ng, ↑(tw x x_1) * (↑(tw x_2 x_3) * term x x_1 x_2 x_3) = S4 term
    · simp only [← Finset.mul_sum,fun a b => symS (range ng) (fun x => x) (term a b) (T1 a b)]
      --> ⊢ ∑ x ∈ range ng, ∑ x_1 ∈ range ng, ↑(tw x x_1) * ∑ a ∈ range ng, ∑ b ∈ range ng, term x x_1 a b = S4 term
      exact symS _ (fun x => x) _ fun a b => by sc c h; sc d h; /-> a b c : ℕ;  h✝ : c ∈ range ng;  d : ℕ;  h : d ∈ range ng  ⊢ term a b c d = term b a c d -/ rw [T2,T1,T2]
  rw [A]; refine Finset.sum_le_sum fun a ha => Finset.sum_le_sum fun b hb => ?_
  --> a : ℕ;  ha : a ∈ range ng;  b : ℕ;  hb : b ∈ range ng
  --> ⊢ ∑ c ∈ range ng, ∑ d ∈ range ng, (fun a b c d => …) a b c d ≤ ∑ c ∈ range ng, ∑ d ∈ range ng, term a b c d
  let f c d := (2*PP a b*PP c d-PP a d*PP b c)*eri a b c d
  suffices h : ∑ c ∈ range ng, ∑ d ∈ range ng, (f c d+f d c) ≤ ∑ c ∈ range ng, ∑ d ∈ range ng, 2*term a b c d by
    --> h : ∑ c ∈ range ng, ∑ d ∈ range ng, (f c d + f d c) ≤ ∑ c ∈ range ng, ∑ d ∈ range ng, 2 * term a b c d
    simp only [Finset.sum_add_distrib,← Finset.mul_sum] at h
    --> h : ∑ x ∈ range ng, ∑ x_1 ∈ range ng, f x x_1 + ∑ x ∈ range ng, ∑ x_1 ∈ range ng, f x_1 x ≤ 2 * ∑ i ∈ range ng, ∑ i_1 ∈ range ng, term a b i i_1
    have := Finset.sum_comm (s := range ng) (t := range ng) (f := f)
    --> this : ∑ x ∈ range ng, ∑ y ∈ range ng, f x y = ∑ y ∈ range ng, ∑ x ∈ range ng, f x y
    simp only [f] at h this; /-> h : ∑ x ∈ range ng, ∑ x_1 ∈ range ng, (2 * PP a b * PP x x_1 - PP a x_1 * PP b x) * eri a b x x_1 + ∑ x ∈ range ng, ∑ x_1 ∈ range ng, (2 * PP a b * PP x_1 x - PP a x * PP b x_1) * eri a b x_1 x ≤ …;  this : ∑ x ∈ range ng, ∑ x_1 ∈ range ng, (2 * PP a b * PP x x_1 - PP a x_1 * PP b x) * eri a b x x_1 = ∑ x ∈ range ng, ∑ x_1 ∈ range ng, (2 * PP a b * PP x_1 x - PP a x * PP b x_1) * eri a b x_1 x -/ linarith
  refine Finset.sum_le_sum fun c hc => Finset.sum_le_sum fun d hd => ?_
  --> c : ℕ;  hc : c ∈ range ng;  d : ℕ;  hd : d ∈ range ng  ⊢ f c d + f d c ≤ 2 * term a b c d
  simp only [f,term]; rw [E1 a b d c,P d c]; split_ifs
  swap; /-> h✝ : ¬mg a b * mg c d < thr  ⊢ (2 * PP a b * PP c d - PP a d * PP b c) * eri a b c d + (2 * PP a b * PP c d - PP a c * PP b d) * eri a b c d ≤ 2 * ((2 * PP a b * PP c d - (PP a c * PP b d + PP a d * PP b c) / 2) * eri a b c d) -/ linarith
  --> h✝ : mg a b * mg c d < thr
  --> ⊢ (2 * PP a b * PP c d - PP a d * PP b c) * eri a b c d + (2 * PP a b * PP c d - PP a c * PP b d) * eri a b c d ≤ 2 * (mg a b * mg c d)
  have o a b : 0≤ov a b := ovE a b ▸ Gn _ _ _
  have e0 : 0≤eri a b c d := mul_nonneg (mul_nonneg (o _ _) (o _ _)) (by rw [pfE]; /-> ⊢ 0 ≤ ph (pt a b + pt c d) (∑ k ∈ range 3, sqr (px a b k - px c d k)) -/ exact phN _ _)
  have e : eri a b c d ≤ ov a b*ov c d*(√(ph (pt a b) 0)*√(ph (pt c d) 0)) := by
    rw [eriE]; refine mul_le_mul_of_nonneg_left ?_ (mul_nonneg (o _ _) (o _ _))
    --> ⊢ ph (pt a b + pt c d) (‖pc a b - pc c d‖ ^ 2) ≤ √(ph (pt a b) 0) * √(ph (pt c d) 0)
    rw [← mul_self_sqrt (phN (_+_) _)]
    --> ⊢ √(ph (pt a b + pt c d) (‖pc a b - pc c d‖ ^ 2)) * √(ph (pt a b + pt c d) (‖pc a b - pc c d‖ ^ 2)) ≤ √(ph (pt a b) 0) * √(ph (pt c d) 0)
    have p := ptP F ha hb; have q := ptP F hc hd
    --> p : 0 < pt a b;  q : 0 < pt c d
    gcongr <;> exact phB ‹_› (by linarith) (sq_nonneg _)
  have D {a} (h : a∈range ng) := (F.gt_ a (mr h)).2
  --> D : ∀ {a : ℕ}, a ∈ range ng → 0 ≤ db a
  have B {a b c d} (p : a∈range ng) (q : b∈range ng) (r : c∈range ng) (s : d∈range ng) : |PP a b*PP c d| ≤ db a*db b*(db c*db d) := by
    rw [abs_mul]; /-> ⊢ |PP a b| * |PP c d| ≤ db a * db b * (db c * db d) -/ exact mul_le_mul (F.db_ a (mr p) b (mr q)) (F.db_ c (mr r) d (mr s)) (abs_nonneg _) (mul_nonneg (D p) (D q))
  have z := (abs_nonneg _).trans (B ha hb hc hd)
  --> z : 0 ≤ db a * db b * (db c * db d)
  unfold mg
  --> ⊢ … ≤ 2 * (2 * db a * db b * ov a b * √(ph (pt a b) 0) * (2 * db c * db d * ov c d * √(ph (pt c d) 0)))
  linarith [mul_le_mul_of_nonneg_left e z,mul_nonneg z e0,mul_le_mul_of_nonneg_left (abs_le.1 (B ha hb hc hd)).2 e0,mul_le_mul_of_nonneg_left (abs_le.1 (B ha hc hb hd)).1 e0,mul_le_mul_of_nonneg_left (abs_le.1 (B ha hd hb hc)).1 e0]
def EE (i j k l : Fin 148) := BF (fun a b => BF (eri a b) (CC k) (CC l)) (CC i) (CC j)
lemma EEi (F : Facts) (i j k l) : HI (volume.prod volume) (fun p : Space × Space => orb i p.1*orb j p.1*(orb k p.2*orb l p.2*(1/‖p.1-p.2‖))) (EE i j k l) := by
  refine bil (f := fun a (p : Space × Space) => bg a p.1) (fun a ha b hb => ?_) _ _
  --> a : ℕ;  ha : a ∈ range ng;  b : ℕ;  hb : b ∈ range ng
  --> ⊢ HI (volume.prod volume) (fun x => bg a x.1 * bg b x.1 * (orb k x.2 * orb l x.2 * (1 / ‖x.1 - x.2‖))) (BF (eri a b) (CC k) (CC l))
  refine (bil (S := range ng) (f := fun a (p : Space × Space) => bg a p.2) (W := fun p => bg a p.1*bg b p.1*(1/‖p.1-p.2‖)) (A := eri a b) (fun c hc d hd => ?_) (CC k) (CC l)).c (fun p => by unfold orb; ring) rfl
  --> c : ℕ;  hc : c ∈ range ng;  d : ℕ;  hd : d ∈ range ng
  --> ⊢ HI (volume.prod volume) (fun x => bg c x.2 * bg d x.2 * (bg a x.1 * bg b x.1 * (1 / ‖x.1 - x.2‖))) (eri a b c d)
  exact ((GE (ptP F ha hb) (ptP F hc hd) (pc a b) (pc c d)).mul (ov a b*ov c d)).c (fun p => by rw [bgM F ha hb,bgM F hc hd]; ring) (eriE ..).symm
lemma EEs (F : Facts) (i j k l) : EE i j k l=EE k l i j := (((EEi F i j k l).comp Measure.measurePreserving_swap).c (fun p => by simp only [Prod.fst_swap,Prod.snd_swap]; rw [norm_sub_rev]; ring) rfl).2.symm.trans (EEi F k l i j).2
open Classical in
def JK (i j : Fin 148) := EE i i j j-if (SL.sp i ↔ SL.sp j) then EE i j j i else 0
lemma JKs (F : Facts) : (∑ i, ∑ j, JK i j)/2 ≤ e2 := by
  refine le_trans (le_of_eq ?_) (e2B F)
  --> ⊢ (∑ i, ∑ j, JK i j) / 2 = S4 fun a b c d => (2 * PP a b * PP c d - PP a d * PP b c) * eri a b c d
  trans ∑ i, ∑ j, (2*BF (fun a b => BF (eri a b) (CO j) (CO j)) (CO i) (CO i)-BF (fun a b => BF (eri a b) (CO j) (CO i)) (CO i) (CO j))
  --> ⊢ (∑ i, ∑ j, JK i j) / 2 = ∑ i, ∑ j, (2 * BF (fun a b => BF (eri a b) (CO j) (CO j)) (CO i) (CO i) - BF (fun a b => BF (eri a b) (CO j) (CO i)) (CO i) (CO j))
  · simp [sum2,JK,EE,CCl,CCr,spL,spR,Finset.sum_add_distrib,← Finset.mul_sum]; ring
  --> ⊢ ∑ i, ∑ j, (2 * BF (fun a b => BF (eri a b) (CO j) (CO j)) (CO i) (CO i) - BF (fun a b => BF (eri a b) (CO j) (CO i)) (CO i) (CO j)) = …
  simp only [BF,Finset.mul_sum,← Finset.sum_sub_distrib]
  --> ⊢ ∑ x, ∑ x_1, ∑ x_2 ∈ range ng, ∑ x_3 ∈ range ng, ∑ x_4 ∈ range ng, ∑ x_5 ∈ range ng, (2 * (CO x x_2 * CO x x_3 * (CO x_1 x_4 * CO x_1 x_5 * eri x_2 x_3 x_4 x_5)) - CO x x_2 * CO x_1 x_3 * (CO x_1 x_4 * CO x x_5 * eri x_2 x_3 x_4 x_5)) = …
  simp only [Finset.sum_comm (s := (Finset.univ : Finset (Fin 74))) (t := range ng)]
  --> ⊢ ∑ x ∈ range ng, ∑ x_1 ∈ range ng, ∑ x_2 ∈ range ng, ∑ y ∈ range ng, ∑ x_3, ∑ x_4, (2 * (CO x_3 x * CO x_3 x_1 * (CO x_4 x_2 * CO x_4 y * eri x x_1 x_2 y)) - CO x_3 x * CO x_4 x_1 * (CO x_4 x_2 * CO x_3 y * eri x x_1 x_2 y)) = …
  sc a h; sc b h; sc c h; sc d h
  --> a : ℕ;  h✝² : a ∈ range ng;  b : ℕ;  h✝¹ : b ∈ range ng;  c : ℕ;  h✝ : c ∈ range ng;  d : ℕ
  --> h : d ∈ range ng
  --> ⊢ ∑ x, ∑ x_1, (2 * (CO x a * CO x b * (CO x_1 c * CO x_1 d * eri a b c d)) - CO x a * CO x_1 b * (CO x_1 c * CO x d * eri a b c d)) = (fun a b c d => …) a b c d
  simp only [PPe F]; rw [mul_assoc 2,Finset.sum_mul_sum,Finset.sum_mul_sum]
  --> ⊢ … = (2 * ∑ i, ∑ j, CO i a * CO i b * (CO j c * CO j d) - ∑ i, ∑ j, CO i a * CO i d * (CO j b * CO j c)) * eri a b c d
  simp only [Finset.mul_sum,← Finset.sum_sub_distrib,Finset.sum_mul]; sc i h; sc j h; /-> i : Fin 74;  h✝ : i ∈ Finset.univ;  j : Fin 74;  h : j ∈ Finset.univ  ⊢ 2 * (CO i a * CO i b * (CO j c * CO j d * eri a b c d)) - CO i a * CO j b * (CO j c * CO i d * eri a b c d) = (2 * (CO i a * CO i b * (CO j c * CO j d)) - CO i a * CO i d * (CO j b * CO j c)) * eri a b c d -/ ring
open SL in
lemma upperB (F : Facts) (q : ℝ) (H : ∀ f : Cf 148 → ℝ, ContDiff ℝ (⊤:ℕ∞) f → HasCompactSupport f → Pauli 74 f → ∫ x, f x^2=1 → q ≤ ∫ x, kinetic (fun _ => 1) f x+Pot x*f x^2) : q≤e1+e2+enuc := by
  have od i : ContDiff ℝ (⊤:ℕ∞) (orb i) := ContDiff.sum fun a _ => contDiff_const.mul (Gd _ _)
  have O i j : HI volume (fun x => orb i x*orb j x*1) (if oi i=oi j then 1 else 0) := by
    rw [← COo F]; /-> ⊢ HI volume (fun x => orb i x * orb j x * 1) (BF ov (CO (oi i)) (CO (oi j))) -/ exact bil (fun a p b q => (G2 (gtP F p) (gtP F q) (gc a) (gc b)).c (fun x => (mul_one _).symm) (ovE a b)) _ _
  have o : ON orb := fun i j h => (O i j).c (fun x => mul_one _) (if_congr (by simp only [oi,Fin.ext_iff]; unfold sp at h; omega) rfl rfl)
  have N := one o orb (fun _ => 1) O 0
  --> N : HI volume (fun x => 1 * am orb orb 0 x ^ 2) (∑ s ∈ GG, if oi (s 0) = oi (s 0) then 1 else 0)
  simp only [amE,one_mul,if_true,Finset.sum_const,nsmul_eq_mul,mul_one] at N
  --> N : HI volume (fun x => psi orb x ^ 2) ↑GG.card
  have A c := one o orb (fun x => 1/‖x-RR c‖) (A := fun i j => BF (fun a b => att a b c) (CC i) (CC j)) fun i j => bil (fun a p b q => ((GC (ptP F p q) (pc a b) (RR c)).mul (ov a b)).c (fun x => by rw [bgM F p q]; ring) (by rw [nsq]; simp [att,pcE,RR,sqr,sq,Finset.sum_range_succ])) _ _
  --> A : ∀ (c : ℕ) (i : I), HI volume (fun x => 1 / ‖x i - RR c‖ * am orb orb i x ^ 2) (∑ s ∈ GG, BF (fun a b => att a b c) (CC (s i)) (CC (s i)))
  simp only [amE] at A
  --> A : ∀ (c : ℕ) (i : I), HI volume (fun x => 1 / ‖x i - RR c‖ * psi orb x ^ 2) …
  have K (k : Fin 3) := one o (fun a y => fderiv ℝ (orb a) y (ee k)) (fun _ => 1) (A := fun i j => BF (fun a b => kin a b k) (CC i) (CC j)) fun i j => by
    --> k : Fin 3;  i j : I
    --> ⊢ HI volume (fun x => (fderiv ℝ (orb i) x) (ee k) * (fderiv ℝ (orb j) x) (ee k) * 1) (BF (fun a b => kin a b ↑k) (CC i) (CC j))
    have e i y : fderiv ℝ (orb i) y (ee k)=∑ a ∈ range ng, CC i a*fderiv ℝ (bg a) y (ee k) := by
      have : HasFDerivAt (orb i) _ y := HasFDerivAt.fun_sum fun a _ => ((Gd (gt a) (gc a)).differentiable (by simp) y).hasFDerivAt.const_mul (CC i a)
      --> this : HasFDerivAt (orb i) (∑ i_1 ∈ range ng, CC i i_1 • fderiv ℝ (G (gt i_1) (gc i_1)) y) y
      rw [this.fderiv]; /-> ⊢ (∑ i_1 ∈ range ng, CC i i_1 • fderiv ℝ (G (gt i_1) (gc i_1)) y) (ee k) = … -/ simp [bg]
    simp only [e]
    --> ⊢ HI volume (fun x => ((∑ a ∈ range ng, CC i a * (fderiv ℝ (bg a) x) (ee k)) * ∑ a ∈ range ng, CC j a * (fderiv ℝ (bg a) x) (ee k)) * 1) …
    refine bil (fun a p b q => ((mom (ptP F p q) (pc a b) k (gx a k) (gx b k)).mul (4/(gt a*gt b)*ov a b)).c (fun x => ?_) (by rw [pcE,kin])) _ _
    --> H : ∀ (f : Cf 148 → ℝ), ContDiff ℝ (↑⊤) f → HasCompactSupport f → Pauli 74 f → ∫ (x : Cf 148), f x ^ 2 = 1 → q✝ ≤ …
    --> a : ℕ;  p : a ∈ range ng;  b : ℕ;  q : b ∈ range ng;  x : Space
    --> ⊢ 4 / (gt a * gt b) * ov a b * ((x.ofLp k - gx a ↑k) * (x.ofLp k - gx b ↑k) * G (pt a b) (pc a b) x) = (fderiv ℝ (bg a) x) (ee k) * (fderiv ℝ (bg b) x) (ee k) * 1
    have := bgM F p q x
    --> this : bg a x * bg b x = ov a b * G (pt a b) (pc a b) x
    simp only [bg,GD,gcE] at this ⊢
    --> this : G (gt a) (gc a) x * G (gt b) (gc b) x = ov a b * G (pt a b) (pc a b) x
    --> ⊢ … = -2 / gt a * (x.ofLp k - gx a ↑k) * G (gt a) (gc a) x * (-2 / gt b * (x.ofLp k - gx b ↑k) * G (gt b) (gc b) x) * 1
    linear_combination -4/(gt a*gt b)*(x k-gx a k)*(x k-gx b k)*this
  --> K : ∀ (k : Fin 3) (i : I), HI volume (fun x => 1 * am orb (fun a y => (fderiv ℝ (orb a) y) (ee k)) i x ^ 2) (∑ s ∈ GG, BF (fun a b => kin a b ↑k) (CC (s i)) (CC (s i)))
  simp only [← der fun i => (od i).differentiable (by simp),one_mul] at K
  --> K : ∀ (k : Fin 3) (i : I), HI volume (fun x => (fderiv ℝ (psi orb) x) (Pi.single i (ee k)) ^ 2) …
  have T : HI volume (kinetic (fun _ => 1) (psi orb)) (GG.card*∑ k ∈ range 3, ∑ a ∈ range ng, ∑ b ∈ range ng, PP a b*kin a b k) := by
    refine (HI.sum Finset.univ fun k _ => (HI.sum Finset.univ fun i _ => K k i).mul (1/2)).c (fun x => ?_) ?_
    --> x : Cf 148
    --> ⊢ ∑ i, 1 / 2 * ∑ i_1, (fderiv ℝ (psi orb) x) (Pi.single i_1 (ee i)) ^ 2 = kinetic (fun x => 1) (psi orb) x
    · rw [kinetic,Finset.sum_comm]; sc k h; rw [Finset.mul_sum]; sc i h; /-> k : Fin 3;  h✝ : k ∈ Finset.univ;  i : I;  h : i ∈ Finset.univ  ⊢ 1 / 2 * (fderiv ℝ (psi orb) x) (Pi.single i (ee k)) ^ 2 = (fderiv ℝ (psi orb) x) (Pi.single i (EuclideanSpace.single k 1)) ^ 2 / (2 * 1) -/ ring
    --> ⊢ ∑ i, 1 / 2 * ∑ i_1, ∑ s ∈ GG, BF (fun a b => kin a b ↑i) (CC (s i_1)) (CC (s i_1)) = ↑GG.card * …
    · rw [Finset.sum_range (n := 3),Finset.mul_sum]; sc k h; rw [cnt fun i => BF _ (CC i) (CC i),trc F]; /-> k : Fin 3;  h : k ∈ Finset.univ  ⊢ 1 / 2 * (↑GG.card * (2 * ∑ a ∈ range ng, ∑ b ∈ range ng, PP a b * kin a b ↑k)) = ↑GG.card * ∑ a ∈ range ng, ∑ b ∈ range ng, PP a b * kin a b ↑k -/ ring
  --> T : HI volume (kinetic (fun x => 1) (psi orb)) (↑GG.card * ∑ k ∈ range 3, ∑ a ∈ range ng, ∑ b ∈ range ng, PP a b * kin a b k)
  have A' c := HI.sum Finset.univ fun i _ => A c i
  --> A' : ∀ (c : ℕ), HI volume (fun x => ∑ i, 1 / ‖x i - RR c‖ * psi orb x ^ 2) (∑ i, ∑ s ∈ GG, BF (fun a b => att a b c) (CC (s i)) (CC (s i)))
  simp only [fun A => cnt fun i => BF A (CC i) (CC i),trc F] at A'
  --> A' : ∀ (c : ℕ), HI volume … (↑GG.card * (2 * ∑ a ∈ range ng, ∑ b ∈ range ng, PP a b * att a b c))
  have B : HI volume _ (∑ i, ∑ j ∈ Finset.Iio i, ∑ s ∈ GG, JK (s i) (s j)) := HI.sum Finset.univ fun i _ => HI.sum (Finset.Iio i) fun j h => twoB o (EEi F) i j (Finset.mem_Iio.1 h).ne
  --> B : HI volume (fun x => ∑ i, ∑ i_1 < i, 1 / ‖x i - x i_1‖ * psi orb x ^ 2) (∑ i, ∑ j < i, ∑ s ∈ GG, JK (s i) (s j))
  rw [cnt2 JK (fun i j => by unfold JK; rw [EEs F i i,EEs F i j]; by_cases a : sp i <;> by_cases b : sp j <;> simp [a,b]) (by simp [JK])] at B
  --> B : HI volume (fun x => ∑ i, ∑ i_1 < i, 1 / ‖x i - x i_1‖ * psi orb x ^ 2) (↑GG.card * ((∑ i, ∑ j, JK i j) / 2))
  have V := ((B.sub (HI.sum (range 36) fun c _ => (A' c).mul (Z c))).add (N.mul enuc)).c (g := fun x => Pot x*psi orb x^2) (fun x => by
    --> x : Cf 148
    --> ⊢ ∑ i, ∑ i_1 < i, 1 / ‖x i - x i_1‖ * psi orb x ^ 2 - ∑ i ∈ range 36, ↑(Z i) * ∑ i_1, 1 / ‖x i_1 - RR i‖ * psi orb x ^ 2 + enuc * psi orb x ^ 2 = Pot x * psi orb x ^ 2
    simp only [Pot,add_mul,Finset.sum_sub_distrib,sub_mul,Finset.sum_mul,Finset.mul_sum,mul_assoc]; rw [Finset.sum_comm (s := range 36)]) rfl
  --> V : HI volume (fun x => Pot x * psi orb x ^ 2) (↑GG.card * ((∑ i, ∑ j, JK i j) / 2) - ∑ i ∈ range 36, ↑(Z i) * (↑GG.card * (2 * ∑ a ∈ range ng, ∑ b ∈ range ng, PP a b * att a b i)) + enuc * ↑GG.card)
  have p : (0:ℝ)<GG.card := Nat.cast_pos.2 (Finset.card_pos.2 ⟨1,mG.2 Gp.one_mem⟩)
  have R := cutoff Pot (psi orb) q (ContDiff.sum fun s _ => contDiff_const.mul (contDiff_prod fun k _ => (od _).comp (contDiff_apply ℝ Space k))) (pau orb) N.1 V.1 (fun i k => (K k i).1) H (by rwa [N.2])
  --> R : q * ∫ (x : Cf 148), psi orb x ^ 2 ≤ ∫ (x : Fin 148 → Space), kinetic (fun x => 1) (psi orb) x + Pot x * psi orb x ^ 2
  rw [N.2,(T.add V).2] at R
  --> R : q * ↑GG.card ≤ ↑GG.card * ∑ k ∈ range 3, ∑ a ∈ range ng, ∑ b ∈ range ng, PP a b * kin a b k + (↑GG.card * ((∑ i, ∑ j, JK i j) / 2) - ∑ i ∈ range 36, ↑(Z i) * (↑GG.card * (2 * ∑ a ∈ range ng, ∑ b ∈ range ng, PP a b * att a b i)) + enuc * ↑GG.card)
  simp only [mul_left_comm (Z _:ℝ),← Finset.mul_sum] at R
  --> R : q * ↑GG.card ≤ … + (↑GG.card * ((∑ i, ∑ j, JK i j) / 2) - ↑GG.card * (2 * ∑ i ∈ range 36, ↑(Z i) * …) + enuc * ↑GG.card)
  refine le_of_mul_le_mul_left ?_ p
  --> ⊢ ↑GG.card * q ≤ ↑GG.card * (e1 + e2 + enuc)
  unfold e1; /-> ⊢ ↑GG.card * q ≤ ↑GG.card * (∑ k ∈ range 3, ∑ a ∈ range ng, ∑ b ∈ range ng, PP a b * kin a b k - 2 * ∑ c ∈ range 36, ↑(Z c) * ∑ a ∈ range ng, ∑ b ∈ range ng, PP a b * att a b c + e2 + enuc) -/ linarith [mul_le_mul_of_nonneg_left (JKs F) p.le]
end
noncomputable section
open MeasureTheory Real Numerics
open Finset (range)
open Set (Ioi Ioc Icc Ioo)
lemma nucE (F : Facts) : nuclei=(List.range 36).map fun a => ((Z a:ℝ),RR a) := by
  have h := F.zx_
  simp only [List.range_succ,List.range_zero,List.nil_append,List.cons_append,List.map,RR,pos,h,nuclei]
  norm_num
lemma lsum (f : ℕ → ℝ) (n) : ((List.range n).map f).sum=∑ i ∈ range n, f i := rfl
lemma nrE (n) : ∀ f : ℕ → ℝ × Space, nuclearRepulsion ((List.range n).map f)=∑ a ∈ range n, ∑ b ∈ range (n-1-a), (f a).1*(f (a+b+1)).1/‖(f a).2-(f (a+b+1)).2‖ := by
  induction n with
  | zero => simp [nuclearRepulsion]
  | succ n ih =>
    intro f
    rw [List.range_succ_eq_map,List.map_cons,nuclearRepulsion,Finset.sum_range_succ',add_comm]
    simp only [List.map_map,ih,lsum]; congr 1
    · sc a h; rw [show n+1-1-(a+1)=n-1-a by omega]; sc b h; rw [Nat.add_right_comm a 1 b]; rfl
    · simp
lemma fin (F : Facts) : lower≤quantity ∧ quantity≤e1+e2+enuc := by
  have hX : XB := by
    have h := F.zx_
    intro a ha; /-> a : ℕ;  ha : a < 36  ⊢ X a 0 ≤ 32768 ∧ X a 1 ≤ 32768 ∧ X a 2 ≤ 32768 -/ interval_cases a <;> simp only [h] <;> norm_num
  have e x : coulomb nuclei x+nuclearRepulsion nuclei=Pot x := by
    rw [nucE F,nrE]; /-> ⊢ coulomb (List.map (fun a => (↑(Z a), RR a)) (List.range 36)) x + ∑ a ∈ range 36, ∑ b ∈ range (36 - 1 - a), (↑(Z a), RR a).1 * (↑(Z (a + b + 1)), RR (a + b + 1)).1 / ‖(↑(Z a), RR a).2 - (↑(Z (a + b + 1)), RR (a + b + 1)).2‖ = Pot x -/ simp only [coulomb,Pot,enuc,List.map_map,lsum,Function.comp,ddE,sqrt_sq (norm_nonneg _),mul_one_div]
  have E f : (molecule 148 74 nuclei).energy f=∫ x, kinetic (fun _ => 1) f x+Pot x*f x^2 := by simp only [Particles.energy,molecule,e]
  --> E : ∀ (f : (Fin 148 → Space) → ℝ), (molecule 148 74 nuclei).energy f = ∫ (x : Fin 148 → Space), kinetic (fun x => 1) f x + Pot x * f x ^ 2
  let S := (molecule 148 74 nuclei).energy '' {f | (molecule 148 74 nuclei).IsState f}
  have L : ∀ v∈S, lower≤v := by rintro _ ⟨f,⟨a,b,c,d⟩,rfl⟩; rw [E]; /-> f : (Fin 148 → Space) → ℝ;  a : ContDiff ℝ (↑⊤) f;  b : HasCompactSupport f;  c : (molecule 148 74 nuclei).Allowed f;  d : ∫ (x : Fin 148 → Space), f x ^ 2 = 1  ⊢ lower ≤ ∫ (x : Fin 148 → Space), kinetic (fun x => 1) f x + Pot x * f x ^ 2 -/ exact lowerB F hX f a b c d
  have U q (h : ∀ v∈S, q≤v) := upperB F q fun f a b c d => h _ ⟨f,⟨a,b,c,d⟩,E f⟩
  --> U : ∀ (q : ℝ), (∀ v ∈ S, q ≤ v) → q ≤ e1 + e2 + enuc
  refine ⟨le_csInf ?_ L,U _ fun v h => csInf_le ⟨_,L⟩ h⟩
  --> ⊢ ((molecule 148 74 nuclei).energy '' {ψ | (molecule 148 74 nuclei).IsState ψ}).Nonempty
  by_contra h
  --> h : ¬((molecule 148 74 nuclei).energy '' {ψ | (molecule 148 74 nuclei).IsState ψ}).Nonempty  ⊢ False
  linarith [U (e1+e2+enuc+1) fun v k => (h ⟨v,k⟩).elim]
end
theorem main : Facts → Claim (-1465.7356) ∧ ¬Claim (-1267.895) :=
  fun F => ⟨F.lo_.trans (fin F).1,not_le.2 ((fin F).2.trans_lt F.up_)⟩
```
